# Energy of the complex BH₃·BeH₂: bounds proved in Lean

## Problem

I want rigorous lower and upper bounds on the ground-state energy of the complex BH₃·BeH₂, in hartree. It has 14 electrons, whose total spin is free. The Hamiltonian is the nonrelativistic Coulomb one, with fixed point nuclei, and the energy includes their repulsion. The Lean file below gives their positions in bohr.

## Result

The exact value is between -86.4873 and -42.1632. The bounds differ by 51% of the size of the lower one.

## The claim in Lean 4

```lean
import Mathlib

open MeasureTheory

abbrev Space := EuclideanSpace ℝ (Fin 3)

/-- `N` quantum particles: their masses, their potential energy, and a condition on their wave function. -/
structure Particles (N : ℕ) where
  mass : Fin N → ℝ
  potential : (Fin N → Space) → ℝ
  Allowed : ((Fin N → Space) → ℝ) → Prop

def Particles.IsState {N : ℕ} (S : Particles N) (ψ : (Fin N → Space) → ℝ) : Prop :=
  ContDiff ℝ (⊤ : ℕ∞) ψ ∧ HasCompactSupport ψ ∧ S.Allowed ψ ∧ ∫ x, ψ x ^ 2 = 1

noncomputable def kinetic {N : ℕ} (mass : Fin N → ℝ) (ψ : (Fin N → Space) → ℝ)
    (x : Fin N → Space) : ℝ :=
  ∑ i, ∑ k, fderiv ℝ ψ x (Pi.single i (EuclideanSpace.single k 1)) ^ 2 / (2 * mass i)

noncomputable def Particles.energy {N : ℕ} (S : Particles N) (ψ : (Fin N → Space) → ℝ) : ℝ :=
  ∫ x, (kinetic S.mass ψ x + S.potential x * ψ x ^ 2)

noncomputable def Particles.groundEnergy {N : ℕ} (S : Particles N) : ℝ :=
  sInf (S.energy '' {ψ | S.IsState ψ})

/-- The Pauli principle for electrons, of which the first `up` have spin up and the rest spin down. -/
def Pauli {N : ℕ} (up : ℕ) (ψ : (Fin N → Space) → ℝ) : Prop :=
  ∀ i j : Fin N, i ≠ j → (i.val < up ↔ j.val < up) → ∀ x, ψ (x ∘ Equiv.swap i j) = -ψ x

/-- The Coulomb energy of electrons at `x`, among nuclei given as (charge, position). -/
noncomputable def coulomb {N : ℕ} (nuclei : List (ℝ × Space)) (x : Fin N → Space) : ℝ :=
  ∑ i, ((∑ j ∈ Finset.Iio i, 1 / ‖x i - x j‖) - (nuclei.map fun n => n.1 / ‖x i - n.2‖).sum)

/-- The Coulomb repulsion of the nuclei, with each pair counted once. -/
noncomputable def nuclearRepulsion : List (ℝ × Space) → ℝ
  | [] => 0
  | n :: rest => (rest.map fun m => n.1 * m.1 / ‖n.2 - m.2‖).sum + nuclearRepulsion rest

/-- `N` electrons, `up` of them with spin up, among fixed nuclei. -/
noncomputable def molecule (N up : ℕ) (nuclei : List (ℝ × Space)) : Particles N where
  mass _ := 1
  potential x := coulomb nuclei x + nuclearRepulsion nuclei
  Allowed := Pauli up

/-- The same particles, with a further condition on their wave function. -/
def Particles.restrict {N : ℕ} (S : Particles N) (P : ((Fin N → Space) → ℝ) → Prop) : Particles N :=
  { S with Allowed := fun ψ => S.Allowed ψ ∧ P ψ }

/-- The same particles, with `V` added to their potential energy. -/
def Particles.perturb {N : ℕ} (S : Particles N) (V : (Fin N → Space) → ℝ) : Particles N :=
  { S with potential := fun x => S.potential x + V x }

/-- The energy levels, by the min-max principle. They are counted from 0, with multiplicity. -/
noncomputable def Particles.level {N : ℕ} (S : Particles N) (k : ℕ) : ℝ :=
  sInf {E | ∃ ψ : Fin (k + 1) → (Fin N → Space) → ℝ, ∀ c : Fin (k + 1) → ℝ, ∑ a, c a ^ 2 = 1 →
    S.IsState (∑ a, c a • ψ a) ∧ S.energy (∑ a, c a • ψ a) ≤ E}

noncomputable def mean {N : ℕ} (f ψ : (Fin N → Space) → ℝ) : ℝ :=
  ∫ x, f x * ψ x ^ 2

/-- The value of `A` in the ground state, or its least value if there are several: the lower limit of
`A ψ` as the energy of `ψ` tends to the lowest. -/
noncomputable def Particles.groundValue {N : ℕ} (S : Particles N) (A : ((Fin N → Space) → ℝ) → ℝ) : ℝ :=
  sSup {a | ∃ ε > 0, ∀ ψ, S.IsState ψ → S.energy ψ ≤ S.groundEnergy + ε → a ≤ A ψ}

noncomputable def nuclei : List (ℝ × Space) :=
  [(5, !₂[0, 0, 1.522]), (1, !₂[1.88, 0, -0.104]), (1, !₂[0, 1.883, 2.697]),
   (1, !₂[0, -1.883, 2.697]), (4, !₂[0, 0, -2.073]), (1, !₂[0, 0, -4.506]),
   (1, !₂[-1.88, 0, -0.104])]

noncomputable def quantity : ℝ :=
  (molecule 14 7 nuclei).groundEnergy

def Claim (bound : ℝ) : Prop :=
  bound ≤ quantity
```

## Numerical facts

These assertions were checked in ball arithmetic. The proof assumes them, as the proposition `Facts` about exact real numbers, with their definitions in the namespace `Numerics`. A body of `...` stands for an array in the certificate.

```python
def Z(a:Nat)->Real:
    return 5 if a==0 else 4 if a==4 else 1
def I(a:Nat,k:Nat)->Nat:
    return (13880 if a==1 else 10120 if a==6 else 12000) if k==0 else (13883 if a==2 else 10117 if a==3 else 12000) if k==1 else (13522 if a==0 else 9927 if a==4 else 7494 if a==5 else 14697 if a==2 or a==3 else 11896)
def R(a:Nat,k:Nat)->Real:
    return real(I(a,k))/1000-12
def gau(a:Real,d:Real)->Real:
    return exp(-d/a)/sqrt(pi*a)**3
def ker(a:Real,d:Real)->Real:
    return 2/sqrt(pi)/sqrt(a)*boys(0,d/a)
def nb()->Nat: ...
def W(p:Nat)->Real: ...
def X(p:Nat,k:Nat)->Real: ...
def D(i:Nat,p:Nat)->Real: ...
n=nb()
@table(n,n)
def S(p:Nat,q:Nat)->Real:
    return gau(W(p)+W(q),sum((X(p,k)-X(q,k))**2 for k in range(3)))
@table(n,n)
def WW(p:Nat,q:Nat)->Real:
    return W(p)*W(q)/(W(p)+W(q))
@table(n,n,3)
def XX(p:Nat,q:Nat,k:Nat)->Real:
    return (W(q)*X(p,k)+W(p)*X(q,k))/(W(p)+W(q))
@table(7,n)
def U(i:Nat,r:Nat)->Real:
    return D(i,r)-sum((sum(D(i,p)*U(j,q)*S(p,q) for p in range(n) for q in range(n))/sum(U(j,p)*U(j,q)*S(p,q) for p in range(n) for q in range(n))*U(j,r) if j<i else 0) for j in range(i))
@table(7)
def UU(i:Nat)->Real:
    return sum(U(i,p)*U(i,q)*S(p,q) for p in range(n) for q in range(n))
@table(7,n)
def C(i:Nat,p:Nat)->Real:
    return U(i,p)/sqrt(UU(i))
def kin(i:Nat,k:Nat)->Real:
    return sum(C(i,p)*C(i,q)*(4/(W(p)*W(q))*S(p,q)*(WW(p,q)/2+(XX(p,q,k)-X(p,k))*(XX(p,q,k)-X(q,k)))) for p in range(n) for q in range(n))
def att(i:Nat,a:Nat)->Real:
    return sum(C(i,p)*C(i,q)*S(p,q)*ker(WW(p,q),sum((XX(p,q,k)-R(a,k))**2 for k in range(3))) for p in range(n) for q in range(n))
@table(n,n,n,n)
def eri(p:Nat,q:Nat,r:Nat,s:Nat)->Real:
    return ker(WW(p,q)+WW(r,s),sum((XX(p,q,k)-XX(r,s,k))**2 for k in range(3)))
@table(7,7,n,n)
def inn(k:Nat,l:Nat,p:Nat,q:Nat)->Real:
    return sum(C(k,r)*C(l,s)*S(r,s)*eri(p,q,r,s) for r in range(n) for s in range(n))
def two(i:Nat,j:Nat,k:Nat,l:Nat)->Real:
    return sum(C(i,p)*C(j,q)*S(p,q)*inn(k,l,p,q) for p in range(n) for q in range(n))
def nr()->Real:
    return sum(Z(a)*Z(a+b+1)/sqrt(sum((R(a,k)-R(a+b+1,k))**2 for k in range(3))) for a in range(7) for b in range(6-a))
def upper()->Real:
    return sum(sum(kin(i%7,k)/2 for k in range(3))-sum(Z(a)*att(i%7,a) for a in range(7)) for i in range(14))+sum(two(i%7,i%7,j%7,j%7)-(two(i%7,j%7,j%7,i%7) if i//7==j//7 else 0) for i in range(14) for j in range(14))/2+nr()
assert all(0<W(p) for p in range(n))
assert all(0<UU(i) for i in range(7))
assert show(upper()) < -42.1632
def B(a:Nat,k:Nat)->Real: ...
def ch(a:Nat,k:Nat)->Real: ...
def wi(a:Nat,k:Nat)->Real: ...
def sm()->Real: ...
def lev()->Real: ...
def idx(m:Nat)->Nat: ...
def cnt(m:Nat)->Nat: ...
def Q(a:Nat,r:Real)->Real:
    return sum(abs(B(a,k))*r**k for k in range(10))
def dP(a:Nat,r:Real)->Real:
    return sum(abs(B(a,k))*(real(k)+1)*r**k for k in range(10))
def g(a:Nat,r:Real)->Real:
    return Z(a)/(1+r*Q(a,r))
def loss(a:Nat,l:Real,h:Real)->Real:
    return g(a,l)*(dP(a,h)/(1+l*Q(a,l))/2+Q(a,h)+g(a,l)/2)
def pot(a:Nat,r:Real)->Real:
    return sum(abs(ch(a,k))*ker(sm()+wi(a,k),r**2) for k in range(8))
@table(7,32000)
def fine(a:Nat,j:Nat)->Real:
    return pot(a,(real(j)+1)/1000)-loss(a,real(j)/1000,(real(j)+1)/1000)
def mn(a:Nat,j:Nat,c:Nat)->Real:
    return fine(a,j) if c==0 else min(mn(a,j,c-1),fine(a,j+c))
@table(7,700000)
def GG(a:Nat,m:Nat)->Real:
    return g(a,real(idx(m))/1000)
@table(7,700000)
def EE(a:Nat,m:Nat)->Real:
    return mn(a,idx(m),cnt(m))+GG(a,m)**2/2
def ds(i:Nat,c:Nat)->Nat:
    return ((30*i+15-c)+(c-(30*i+15)))**2
def mm(a:Nat,i:Nat,j:Nat,k:Nat)->Nat:
    return (ds(i,I(a,0))+ds(j,I(a,1))+ds(k,I(a,2)))//900
def selfE()->Real:
    return sum(abs(ch(a,k))*abs(ch(b,l))*ker(wi(a,k)+wi(b,l),sum((R(a,c)-R(b,c))**2 for c in range(3))) for a in range(7) for k in range(8) for b in range(7) for l in range(8))
def shift()->Real:
    return nr()-selfE()/2-7*ker(sm()+sm(),0)
assert 0<sm()
assert all(0<wi(a,k) for a in range(7) for k in range(8))
assert -86.4873<=show(14*lev()+shift())
assert lev()<=show(-sum(max(0,Z(a)+5*g(a,7)-7*pot(a,7))/7 for a in range(7))-sum(g(a,7) for a in range(7))**2/2)
assert all((idx(m)==0 or (idx(m)+27)**2<=900*m) and 27<=idx(m)+cnt(m) and 900*(m+1)<=(idx(m)+cnt(m)-27)**2 for m in range(700000))
assert all(all(mm(a,i,j,k)<700000 for a in range(7)) and lev()<=sum(EE(a,mm(a,i,j,k)) for a in range(7))-sum(GG(a,mm(a,i,j,k)) for a in range(7))**2/2 for i in range(800) for j in range(800) for k in range(800))
```

The certificate's arrays, by value or by size: nb = 62; W: 62; X: 62 × 3; D: 7 × 62; B: 7 × 10; ch: 7 × 8; wi: 7 × 8; sm = 0.07272221584149918; lev = -0.8; idx: 700000; cnt: 700000.

The calls to `show` printed:

```text
[-42.16320733736711359444480 +/- 1.65e-24]
[-86.48729259954428533164119 +/- 7.65e-25]
[-0.3956552649691820233607239 +/- 3.21e-26]
```

## Proof

Comments that start with `-->` or `/->` are Lean's own output: what is new in the first goal and its hypotheses before the next tactic, apart from very long entries. In them, … is a subterm that hasn't changed since that goal or hypothesis was last shown.

```lean
noncomputable section
open Numerics Finset Real
section
variable {α:Type*} [MeasurableSpace α] {μ:Measure α} {f h:α→ℝ} {v w:ℝ}
def Has (μ:Measure α) (f:α→ℝ) (v:ℝ) := Integrable f μ ∧ ∫ x,f x ∂μ=v
lemma Has.mul (a:Has μ f v) (c:ℝ) : Has μ (fun x=>c*f x) (c*v) := ⟨a.1.const_mul c,by rw [integral_const_mul,a.2]⟩
lemma Has.div (a:Has μ f v) (c:ℝ) : Has μ (fun x=>f x/c) (v/c) := ⟨a.1.div_const c,by rw [integral_div,a.2]⟩
lemma Has.add (a:Has μ f v) (b:Has μ h w) : Has μ (fun x=>f x+h x) (v+w) := ⟨a.1.add b.1,by rw [integral_add a.1 b.1,a.2,b.2]⟩
lemma Has.sub (a:Has μ f v) (b:Has μ h w) : Has μ (fun x=>f x-h x) (v-w) := ⟨a.1.sub b.1,by rw [integral_sub a.1 b.1,a.2,b.2]⟩
lemma Has.sum {ι} (s:Finset ι) {f:ι→α→ℝ} {v:ι→ℝ} (a:∀i∈s,Has μ (f i) (v i)) : Has μ (fun x=>∑i∈s,f i x) (∑i∈s,v i) := …  -- left out, as it's much like another proof
lemma Has.cg (a:Has μ f v) (b:∀x,h x=f x) (c:w=v) : Has μ h w := by rwa [funext b,c]
lemma Has.of (a:∫ x,f x ∂μ=v) (b:v≠0) : Has μ f v := ⟨.of_integral_ne_zero (a ▸ b),a⟩
lemma fub {β} [MeasurableSpace β] {ν:Measure β} [SFinite μ] [SFinite ν] {F:α×β→ℝ} (m:Measurable F) (p:∀z,0≤F z) (a:∀ᵐ x ∂μ,Has ν (fun y=>F (x,y)) (f x)) (b:Has μ f v) : Has (μ.prod ν) F v := by
 have i:Integrable F (μ.prod ν) := (integrable_prod_iff m.aestronglyMeasurable).2 ⟨a.mono fun _ h=>h.1,b.1.congr (a.mono fun x h=>by simp only [norm_of_nonneg (p _),h.2])⟩
 exact ⟨i,by rw [integral_prod _ i,←b.2];/-> ⊢ ∫ (x : α), ∫ (y : β), F (x, y) ∂ν ∂μ = ∫ (x : α), f x ∂μ -/ exact integral_congr_ae (a.mono fun _ h=>h.2)⟩
lemma Has.right {β} [MeasurableSpace β] {ν:Measure β} [SFinite μ] [SFinite ν] {F:α×β→ℝ} (a:Has (μ.prod ν) F v) : Has ν (fun y=>∫ x,F (x,y) ∂μ) v := ⟨a.1.integral_prod_right,by rw [←integral_prod_symm _ a.1,a.2]⟩
end
notation "HV" => Has volume
macro "sc " i:ident : tactic => `(tactic| refine Finset.sum_congr rfl fun $i _=>?_)
lemma hpi {α} [MeasureSpace α] [SigmaFinite (volume:Measure α)] {m} {f:Fin m→α→ℝ} {v:Fin m→ℝ} (h:∀i,HV (f i) (v i)) : HV (fun x:Fin m→α=>∏i,f i (x i)) (∏i,v i) :=
 ⟨Integrable.fintype_prod fun i=>(h i).1,by rw [integral_fintype_prod_volume_eq_prod];exact prod_congr rfl fun i _=>(h i).2⟩
lemma hsp {f:Fin 3→ℝ→ℝ} {v:Fin 3→ℝ} (h:∀i,HV (f i) (v i)) : HV (fun x:Space=>∏i,f i (x i)) (∏i,v i) := by
 have m:=EuclideanSpace.volume_preserving_symm_measurableEquiv_toLp (Fin 3)
 exact ⟨m.integrable_comp_of_integrable (hpi h).1,(m.integral_comp' _).trans (hpi h).2⟩
def G (a:ℝ) (x y:Space) := gau a (‖x-y‖^2)
lemma nsq (x y:Space) : ‖x-y‖^2=∑k,(x k-y k)^2 := by simp [EuclideanSpace.norm_sq_eq]
def g1 (a p x:ℝ) := exp (-(x-p)^2/a)/√(π*a)
lemma Gp (a x y) : G a x y=∏k,g1 a (y k) (x k) := by
 simp only [G,gau,nsq,g1,Fin.sum_univ_three,Fin.prod_univ_three,neg_add,add_div,exp_add];/-> ⊢ rexp (-(x.ofLp 0 - y.ofLp 0) ^ 2 / a) * rexp (-(x.ofLp 1 - y.ofLp 1) ^ 2 / a) * rexp (-(x.ofLp 2 - y.ofLp 2) ^ 2 / a) / √(π * a) ^ 3 = rexp (-(x.ofLp 0 - y.ofLp 0) ^ 2 / a) / √(π * a) * (rexp (-(x.ofLp 1 - y.ofLp 1) ^ 2 / a) / √(π * a)) * (rexp (-(x.ofLp 2 - y.ofLp 2) ^ 2 / a) / √(π * a)) -/ ring
open ProbabilityTheory in
lemma mom {a:ℝ} (h:0<a) (p u v w:ℝ) : HV (fun x=>g1 a p x*(u*x^2+v*x+w)) (u*(a/2+p^2)+v*p+w) := by
 obtain ⟨s,e⟩:∃s:NNReal,(s:ℝ)=a/2:=⟨⟨a/2,by positivity⟩,rfl⟩
 have z:s≠0:=by rintro rfl;simp at e;/-> e : 0 = a / 2  ⊢ False -/ linarith
 have l:MemLp id 2 (gaussianReal p s):=memLp_id_gaussianReal 2
 have h1:Has (gaussianReal p s) (fun x=>x) p:=⟨l.integrable (by simp),by simp⟩
 have h2:Has (gaussianReal p s) (fun x=>x^2) (a/2+p^2):=⟨l.integrable_sq,by have:=variance_eq_sub l;simp at this;/-> this : ↑s = ∫ (x : ℝ), x ^ 2 ∂gaussianReal p s - p ^ 2  ⊢ ∫ (x : ℝ), (fun x => x ^ 2) x ∂gaussianReal p s = a / 2 + p ^ 2 -/ linarith⟩
 have t:=((h2.mul u).add (h1.mul v)).add (show Has _ (fun _=>w) w from ⟨by simp,by simp⟩)
 --> t : Has (gaussianReal p s) (fun x => u * x ^ 2 + v * x + w) (u * (a / 2 + p ^ 2) + v * p + w)
 have q (x):g1 a p x=gaussianPDFReal p s x:=by
  simp only [g1,gaussianPDFReal,e];rw [show 2*π*(a/2)=π*a by ring,show 2*(a/2)=a by ring];/-> ⊢ rexp (-(x - p) ^ 2 / a) / √(π * a) = (√(π * a))⁻¹ * rexp (-(x - p) ^ 2 / a) -/ ring
 simp only [q]
 --> ⊢ Has ℙ (fun x => gaussianPDFReal p s x * (u * x ^ 2 + v * x + w)) (u * (a / 2 + p ^ 2) + v * p + w)
 refine ⟨?_,by rw [←t.2,integral_gaussianReal_eq_integral_smul z];/-> ⊢ ∫ (x : ℝ), … x = ∫ (x : ℝ), gaussianPDFReal p s x • (u * x ^ 2 + v * x + w) -/ rfl⟩
 --> ⊢ Integrable (fun x => gaussianPDFReal p s x * (u * x ^ 2 + v * x + w)) ℙ
 have i:=t.1
 --> i : Integrable (fun x => u * x ^ 2 + v * x + w) (gaussianReal p s)
 rw [gaussianReal_of_var_ne_zero _ z,integrable_withDensity_iff_integrable_smul' (measurable_gaussianPDF _ _) (by simp [gaussianPDF])] at i
 --> i : Integrable (fun x => (gaussianPDF p s x).toReal • (u * x ^ 2 + v * x + w)) ℙ
 simpa using i
lemma G1 {a} (h:0<a) (p) : HV (fun x=>G a x p) 1 := (hsp fun k=>mom h (p k) 0 0 1).cg (by simp [Gp]) (by simp)
lemma G2 {a} (h:0<a) (p:Space) (k) (u v:ℝ) : HV (fun x=>G a x p*((x k-u)*(x k-v))) (a/2+(p k-u)*(p k-v)) := by
 refine (hsp fun j=>mom h (p j) (if j=k then 1 else 0) (if j=k then -u-v else 0) (if j=k then u*v else 1)).cg (fun x=>?_) ?_ <;> fin_cases k <;> simp [Gp,Fin.prod_univ_three] <;> ring
def mid (a b:ℝ) (p q:Space):Space := (a+b)⁻¹•(b•p+a•q)
lemma Gm {a b} (h:0<a) (i:0<b) (x p q) : G a x p*G b x q=G (a+b) p q*G (a*b/(a+b)) x (mid a b p q) := by
 simp only [G,gau];rw [div_mul_div_comm,div_mul_div_comm,←exp_add,←exp_add,←mul_pow,←mul_pow,←sqrt_mul (by positivity),←sqrt_mul (by positivity)]
 --> ⊢ rexp (-‖x - p‖ ^ 2 / a + -‖x - q‖ ^ 2 / b) / √(π * a * (π * b)) ^ 3 = rexp (-‖p - q‖ ^ 2 / (a + b) + -‖x - mid a b p q‖ ^ 2 / (a * b / (a + b))) / √(π * (a + b) * (π * (a * b / (a + b)))) ^ 3
 congr 2
 --> ⊢ -‖x - p‖ ^ 2 / a + -‖x - q‖ ^ 2 / b = -‖p - q‖ ^ 2 / (a + b) + -‖x - mid a b p q‖ ^ 2 / (a * b / (a + b))
 · simp [nsq,mid,Fin.sum_univ_three];field_simp;ring
 --> ⊢ √(π * a * (π * b)) = √(π * (a + b) * (π * (a * b / (a + b))))
 · congr 1;/-> ⊢ π * a * (π * b) = π * (a + b) * (π * (a * b / (a + b))) -/ field_simp
lemma Gc {a b} (h:0<a) (i:0<b) (p q) : HV (fun x=>G a x p*G b x q) (G (a+b) p q) :=
 ((G1 (by positivity) _).mul _).cg (fun x=>Gm h i x p q) (by simp)
lemma G0 (a x y) : 0≤G a x y := by unfold G gau;positivity
abbrev half:Measure ℝ:=volume.restrict (Set.Ioi 0)
lemma hpos : ∀ᵐ s ∂half,0<s := ae_restrict_mem measurableSet_Ioi
def K (a:ℝ) (x y:Space):=ker a (‖x-y‖^2)
lemma subs {a:ℝ} (h:0<a) (c:ℝ) (x y) {T:Set ℝ} (m:MeasurableSet T) (p:∀t∈T,0<t) (im:(fun t=>a/t^2-c)''T=Set.Ioi 0) : ∫s,π*G (c+s) x y ∂half=2/√π/√a*∫t in T,exp (-(‖x-y‖^2/a)*t^2) := by
 rw [half,←im,integral_image_eq_integral_abs_deriv_smul m (f':=fun t=> -(2*a/t^3)),←integral_const_mul]
 --> ⊢ ∫ (x_1 : ℝ) in T, |(-(2 * a / x_1 ^ 3))| • (π * G (c + (a / x_1 ^ 2 - c)) x y) = ∫ (a_1 : ℝ) in T, 2 / √π / √a * rexp (-(‖x - y‖ ^ 2 / a) * a_1 ^ 2)
 · refine setIntegral_congr_fun m fun t ht=>?_
   --> t : ℝ;  ht : t ∈ T
   --> ⊢ |(-(2 * a / t ^ 3))| • (π * G (c + (a / t ^ 2 - c)) x y) = 2 / √π / √a * rexp (-(‖x - y‖ ^ 2 / a) * t ^ 2)
   have:=p t ht
   --> this : 0 < t
   simp only [G,gau,add_sub_cancel,abs_neg,smul_eq_mul]
   --> ⊢ |2 * a / t ^ 3| * (π * (rexp (-‖x - y‖ ^ 2 / (a / t ^ 2)) / √(π * (a / t ^ 2)) ^ 3)) = …
   rw [abs_of_pos (by positivity),sqrt_mul pi_pos.le,sqrt_div h.le,sqrt_sq this.le]
   --> ⊢ 2 * a / t ^ 3 * (π * (rexp (-‖x - y‖ ^ 2 / (a / t ^ 2)) / (√π * (√a / t)) ^ 3)) = …
   field_simp
   --> ⊢ a * π = √π ^ 2 * √a ^ 2
   rw [sq_sqrt h.le,sq_sqrt pi_pos.le];/-> ⊢ a * π = π * a -/ try ring
 --> ⊢ ∀ x ∈ T, HasDerivWithinAt (fun t => a / t ^ 2 - c) (-(2 * a / x ^ 3)) T x
 · intro t ht
   --> t : ℝ;  ht : t ∈ T  ⊢ HasDerivWithinAt (fun t => a / t ^ 2 - c) (-(2 * a / t ^ 3)) T t
   have:=p t ht
   --> this : 0 < t
   exact ((((hasDerivAt_const t a).div (hasDerivAt_pow 2 t) (by positivity)).sub_const c).congr_deriv (by simp;field_simp)).hasDerivWithinAt
 --> ⊢ Set.InjOn (fun t => a / t ^ 2 - c) T
 · intro s hs t ht e
   --> s : ℝ;  hs : s ∈ T;  t : ℝ;  ht : t ∈ T;  e : (fun t => a / t ^ 2 - c) s = (fun t => a / t ^ 2 - c) t
   --> ⊢ s = t
   have:=p s hs;have:=p t ht
   --> this✝ : 0 < s;  this : 0 < t
   simp at e;field_simp at e;/-> e : t ^ 2 = s ^ 2 -/ nlinarith
lemma Ki {a} (h:0<a) (x y) : Has half (fun s=>π*G (a+s) x y) (K a x y) := by
 apply Has.of
 --> ⊢ ∫ (x_1 : ℝ), π * G (a + x_1) x y ∂half = K a x y
 · rw [subs h a x y (T:=Set.Ioo 0 1) measurableSet_Ioo (fun _ h=>h.1)]
   --> ⊢ 2 / √π / √a * ∫ (t : ℝ) in Set.Ioo 0 1, rexp (-(‖x - y‖ ^ 2 / a) * t ^ 2) = K a x y
   · simp [K,ker,boys,intervalIntegral.integral_of_le,integral_Ioc_eq_integral_Ioo]
   --> ⊢ (fun t => a / t ^ 2 - a) '' Set.Ioo 0 1 = Set.Ioi 0
   ext s;constructor
   --> s : ℝ  ⊢ s ∈ (fun t => a / t ^ 2 - a) '' Set.Ioo 0 1 → s ∈ Set.Ioi 0
   · rintro ⟨t,⟨u,v⟩,rfl⟩
     --> t : ℝ;  u : 0 < t;  v : t < 1  ⊢ (fun t => a / t ^ 2 - a) t ∈ Set.Ioi 0
     simp only [Set.mem_Ioi,sub_pos];rw [lt_div_iff₀ (by positivity)];/-> ⊢ a * t ^ 2 < a -/ exact mul_lt_of_lt_one_right h (by nlinarith)
   --> s : ℝ  ⊢ s ∈ Set.Ioi 0 → s ∈ (fun t => a / t ^ 2 - a) '' Set.Ioo 0 1
   · intro (u:0<s)
     --> u : 0 < s
     refine ⟨√(a/(a+s)),⟨by positivity,?_⟩,?_⟩
     --> ⊢ √(a / (a + s)) < 1
     · rw [sqrt_lt' one_pos,div_lt_iff₀ (by positivity)];/-> ⊢ a < 1 ^ 2 * (a + s) -/ linarith
     --> ⊢ (fun t => a / t ^ 2 - a) √(a / (a + s)) = s
     · simp only [];rw [sq_sqrt (by positivity)];field_simp;/-> ⊢ a + s - a = s -/ ring
 --> ⊢ K a x y ≠ 0
 · have:0<boys 0 (‖x-y‖^2/a):=intervalIntegral.intervalIntegral_pos_of_pos (Continuous.intervalIntegrable (by fun_prop) _ _) (by simp [exp_pos]) one_pos
   unfold K ker;/-> ⊢ 2 / √π / √a * boys 0 (‖x - y‖ ^ 2 / a) ≠ 0 -/ positivity
lemma K0 {x y:Space} (h:x≠y) : Has half (fun s=>π*G s x y) (1/‖x-y‖) := by
 have p:0<‖x-y‖:=norm_sub_pos_iff.2 h
 refine .of ?_ (by positivity)
 --> ⊢ ∫ (x_1 : ℝ), π * G x_1 x y ∂half = 1 / ‖x - y‖
 have:=subs one_pos 0 x y (T:=Set.Ioi 0) measurableSet_Ioi (fun _ h=>h) (by
  --> ⊢ (fun t => 1 / t ^ 2 - 0) '' Set.Ioi 0 = Set.Ioi 0
  ext s;constructor
  --> s : ℝ  ⊢ s ∈ (fun t => 1 / t ^ 2 - 0) '' Set.Ioi 0 → s ∈ Set.Ioi 0
  · rintro ⟨t,(u:0<t),rfl⟩;simp;/-> t : ℝ;  u : 0 < t  ⊢ 0 < t ^ 2 -/ positivity
  --> s : ℝ  ⊢ s ∈ Set.Ioi 0 → s ∈ (fun t => 1 / t ^ 2 - 0) '' Set.Ioi 0
  · intro (u:0<s);/-> u : 0 < s -/ exact ⟨(√s)⁻¹,by simpa,by simp [u.le]⟩)
 --> this : ∫ (s : ℝ), π * G (0 + s) x y ∂half = 2 / √π / √1 * ∫ (t : ℝ) in Set.Ioi 0, rexp (-(‖x - y‖ ^ 2 / 1) * t ^ 2)
 simp only [zero_add,div_one] at this
 --> this : ∫ (s : ℝ), π * G s x y ∂half = 2 / √π / √1 * ∫ (t : ℝ) in Set.Ioi 0, rexp (-‖x - y‖ ^ 2 * t ^ 2)
 rw [this,integral_gaussian_Ioi,sqrt_div pi_pos.le,sqrt_sq p.le,sqrt_one];/-> ⊢ 2 / √π / 1 * (√π / ‖x - y‖ / 2) = 1 / ‖x - y‖ -/ field_simp
lemma KG {a b} (h:0<a) (i:0≤b) (p q) : HV (fun x=>G a x p*∫s,π*G (b+s) x q ∂half) (K (a+b) p q) := by
 refine (fub (ν:=volume) (F:=fun z:ℝ×Space=>G a z.2 p*(π*G (b+z.1) z.2 q)) (by unfold G gau;fun_prop) (by intro z;unfold G gau;positivity) (hpos.mono fun s hs=>?_) (Ki (by positivity) p q)).right.cg (fun x=>(integral_const_mul _ _).symm) rfl
 --> s : ℝ;  hs : 0 < s
 --> ⊢ HV (fun y => G a (s, y).2 p * (π * G (b + (s, y).1) (s, y).2 q)) (π * G (a + b + s) p q)
 exact ((Gc h (b:=b+s) (by positivity) p q).mul π).cg (fun x=>by ring) (by rw [add_assoc])
lemma C1 {a} (h:0<a) (p q) : HV (fun x=>G a x p*(1/‖x-q‖)) (K a p q) := by
 have t:=KG h le_rfl p q
 --> t : HV (fun x => G a x p * ∫ (s : ℝ), π * G (0 + s) x q ∂half) (K (a + 0) p q)
 simp only [zero_add,add_zero] at t
 --> t : HV (fun x => G a x p * ∫ (s : ℝ), π * G s x q ∂half) (K a p q)
 have e:(fun x=>G a x p*∫s,π*G s x q ∂half)=ᵐ[volume] fun x=>G a x p*(1/‖x-q‖):=(volume.ae_ne q).mono fun x h=>by simp only [(K0 h).2]
 exact ⟨t.1.congr e,(integral_congr_ae e).symm.trans t.2⟩
lemma C2 {a b} (h:0<a) (i:0<b) (p q) : HV (fun z:Space×Space=>G a z.1 p*(G b z.2 q*(1/‖z.1-z.2‖))) (K (a+b) p q) :=
 fub (by unfold G gau;fun_prop) (by intro z;unfold G gau;positivity) (.of_forall fun x=>((C1 i q x).mul (G a x p)).cg (fun y=>by simp only [norm_sub_rev]) (by simp only [(Ki i x q).2,K,norm_sub_rev])) (KG h i.le p q)
lemma Kle {a} (h:0<a) {x y} (e:x≠y) : K a x y≤1/‖x-y‖ := by
 rw [←(Ki h x y).2,←(K0 e).2]
 --> ⊢ ∫ (x_1 : ℝ), (fun s => π * G (a + s) x y) x_1 ∂half ≤ ∫ (x_1 : ℝ), (fun s => π * G s x y) x_1 ∂half
 have:=(measurePreserving_add_left volume a).setIntegral_preimage_emb (measurableEmbedding_addLeft a) (fun s=>π*G s x y) (Set.Ioi a)
 --> this : ∫ (x_1 : ℝ) in (fun x => a + x) ⁻¹' Set.Ioi a, π * G (a + x_1) x y = ∫ (y_1 : ℝ) in Set.Ioi a, π * G y_1 x y
 simp only [Set.preimage_const_add_Ioi,sub_self] at this
 --> this : ∫ (x_1 : ℝ) in Set.Ioi 0, π * G (a + x_1) x y = ∫ (y_1 : ℝ) in Set.Ioi a, π * G y_1 x y
 exact this.trans_le (setIntegral_mono_set (K0 e).1 (.of_forall fun s=>mul_nonneg pi_pos.le (G0 _ _ _)) (.of_forall fun s t=>h.trans t))
lemma Kpsd {ι} (T:Finset ι) (c a:ι→ℝ) (p:ι→Space) (h:∀i∈T,0<a i) : 0≤∑i∈T,∑j∈T,c i*c j*K (a i+a j) (p i) (p j) := by
 rw [←(Has.sum T fun i u=>Has.sum T fun j v=>(Ki (add_pos (h i u) (h j v)) (p i) (p j)).mul (c i*c j)).2]
 --> ⊢ 0 ≤ ∫ (x : ℝ), (fun x => ∑ i ∈ T, ∑ i_1 ∈ T, c i * c i_1 * (π * G (a i + a i_1 + x) (p i) (p i_1))) x ∂half
 refine integral_nonneg_of_ae (hpos.mono fun s hs=>?_)
 --> s : ℝ;  hs : 0 < s
 --> ⊢ 0 s ≤ (fun x => ∑ i ∈ T, ∑ i_1 ∈ T, c i * c i_1 * (π * G (a i + a i_1 + x) (p i) (p i_1))) s
 have t:HV (fun x=>π*(∑i∈T,c i*G (a i+s/2) x (p i))^2) (∑i∈T,∑j∈T,c i*c j*(π*G (a i+a j+s) (p i) (p j))):=
  (Has.sum T fun i u=>Has.sum T fun j v=>((Gc (add_pos (h i u) (half_pos hs)) (add_pos (h j v) (half_pos hs)) (p i) (p j)).mul π).mul (c i*c j)).cg (fun x=>by rw [sq,sum_mul_sum];simp only [mul_sum];sc i;sc j;ring) (by sc i;sc j;congr 3;/-> i : ι;  x✝¹ : i ∈ T;  j : ι;  x✝ : j ∈ T  ⊢ a i + a j + s = a i + s / 2 + (a j + s / 2) -/ ring)
 exact le_of_le_of_eq (integral_nonneg fun x=>by positivity) t.2
abbrev Cf:=Fin 14→Space
lemma pair0 {w:Space×Space→ℝ} {c} (a:HV w c) {f:Fin 12→Space→ℝ} {v:Fin 12→ℝ} (h:∀k,HV (f k) (v k)) (i:Fin 14) (j:Fin 13) : HV (fun x:Cf=>w (x i,x (i.succAbove j))*∏k,f k (x (i.succAbove (j.succAbove k)))) (c*∏k,v k) := by
 let e:Cf≃ᵐ(Space×Space)×(Fin 12→Space):=((MeasurableEquiv.piFinSuccAbove (fun _=>Space) i).trans ((MeasurableEquiv.refl Space).prodCongr (MeasurableEquiv.piFinSuccAbove (fun _=>Space) j))).trans MeasurableEquiv.prodAssoc.symm
 have m:MeasurePreserving e:=(volume_preserving_prodAssoc.symm _).comp (((MeasurePreserving.id volume).prod (volume_preserving_piFinSuccAbove (fun _=>Space) j)).comp (volume_preserving_piFinSuccAbove (fun _=>Space) i))
 have t:=m.integrable_comp_of_integrable (a.1.mul_prod (hpi h).1)
 --> t : Integrable ((fun z => w z.1 * ∏ i, f i (z.2 i)) ∘ ⇑e) volume
 refine ⟨t,?_⟩
 --> ⊢ ∫ (x : Cf), … x = c * ∏ k, v k
 rw [←a.2,←(hpi h).2,←integral_prod_mul]
 --> ⊢ … = ∫ (z : (Space × Space) × (Fin 12 → Space)), w z.1 * ∏ i, f i (z.2 i) ∂volume.prod volume
 exact m.integral_comp' (fun z=>w z.1*∏k,f k (z.2 k))
lemma pair {f:Fin 14→Space→ℝ} {v:Fin 14→ℝ} (h:∀k,HV (f k) (v k)) {i j c} (e:i≠j) (a:HV (fun z:Space×Space=>f i z.1*(f j z.2*(1/‖z.1-z.2‖))) c) : HV (fun x:Cf=>1/‖x i-x j‖*∏k,f k (x k)) (c*∏k,if k=i∨k=j then 1 else v k) := by
 obtain ⟨j,rfl⟩:=Fin.exists_succAbove_eq e.symm
 --> j : Fin 13;  e : i ≠ i.succAbove j
 --> a : HV (fun z => f i z.1 * (f (i.succAbove j) z.2 * (1 / ‖z.1 - z.2‖))) c
 --> ⊢ HV (fun x => 1 / ‖x i - x (i.succAbove j)‖ * ∏ k, f k (x k)) (c * ∏ k, if k = i ∨ k = i.succAbove j then 1 else v k)
 refine (pair0 a (fun k=>h (i.succAbove (j.succAbove k))) i j).cg (fun x=>?_) ?_ <;> rw [Fin.prod_univ_succAbove _ i,Fin.prod_univ_succAbove _ j]
 --> x : Cf
 --> ⊢ 1 / ‖x i - x (i.succAbove j)‖ * (f i (x i) * (f (i.succAbove j) (x (i.succAbove j)) * ∏ i_1, f (i.succAbove (j.succAbove i_1)) (x (i.succAbove (j.succAbove i_1))))) = f i (x i, x (i.succAbove j)).1 * (f (i.succAbove j) (x i, x (i.succAbove j)).2 * (1 / ‖(x i, x (i.succAbove j)).1 - (x i, x (i.succAbove j)).2‖)) * ∏ k, f (i.succAbove (j.succAbove k)) (x (i.succAbove (j.succAbove k)))
 · ring
 --> ⊢ c * ((if i = i ∨ i = i.succAbove j then 1 else v i) * ((if i.succAbove j = i ∨ i.succAbove j = i.succAbove j then 1 else v (i.succAbove j)) * ∏ i_1, if i.succAbove (j.succAbove i_1) = i ∨ i.succAbove (j.succAbove i_1) = i.succAbove j then 1 else v (i.succAbove (j.succAbove i_1)))) = c * ∏ k, v (i.succAbove (j.succAbove k))
 · simp
lemma one {f:Fin 14→Space→ℝ} {v:Fin 14→ℝ} {i c} (w:Space→ℝ) (h:∀k,k≠i→HV (f k) (v k)) (a:HV (fun x=>f i x*w x) c) : HV (fun x:Cf=>w (x i)*∏k,f k (x k)) (∏k,if k=i then c else v k) := by
 refine (hpi (f:=fun k x=>f k x*if k=i then w x else 1) fun k=>?_).cg (fun x=>by rw [prod_mul_distrib];simp [mul_comm]) rfl
 --> k : Fin 14  ⊢ HV (fun x => f k x * if k = i then w x else 1) (if k = i then c else v k)
 by_cases e:k=i
 --> e : k = i
 · simpa [e] using a
 --> e : ¬k = i
 · simpa [e] using h k e
lemma loc {w f:Cf→ℝ} (a:Integrable fun x=>w x*∏k,G 1 (x k) 0) (c:Continuous f) (s:HasCompactSupport f) : Integrable fun x=>w x*f x := by
 have p (x:Cf):(∏k,G 1 (x k) 0)≠0:=by unfold G gau;/-> ⊢ ∏ k, rexp (-‖x k - 0‖ ^ 2 / 1) / √(π * 1) ^ 3 ≠ 0 -/ positivity
 have d:Continuous fun x:Cf=>f x*(∏k,G 1 (x k) 0)⁻¹:=c.mul (.inv₀ (by unfold G gau;fun_prop) p)
 obtain ⟨b,h⟩:=d.bounded_above_of_compact_support s.mul_right
 --> b : ℝ;  h : ∀ (x : Cf), ‖f x * (∏ k, G 1 (x k) 0)⁻¹‖ ≤ b
 exact (a.mul_bdd d.aestronglyMeasurable (.of_forall h)).congr (.of_forall fun x=>by have:=p x;simp only [];/-> x : Cf;  this : ∏ k, G 1 (x k) 0 ≠ 0  ⊢ (w x * ∏ k, G 1 (x k) 0) * (f x * (∏ k, G 1 (x k) 0)⁻¹) = w x * f x -/ field_simp)
def vec (f:ℕ→ℝ):Space:=WithLp.toLp 2 fun k=>f k
def RR (a):=vec (R a)
lemma vsq (f h) : ‖vec f-vec h‖^2=∑k∈range 3,(f k-h k)^2 := by rw [nsq,sum_range];rfl
abbrev M:=molecule 14 7 nuclei
lemma nuc : nuclei=(List.range 7).map fun a=>(Z a,RR a) := by
 simp [nuclei,List.range_succ,Z,RR,vec,funext_iff,Fin.forall_fin_succ,R,I];norm_num
lemma Veq (x:Cf) : M.potential x=(∑i,∑j,1/‖x i-x j‖)/2-(∑i,∑a∈range 7,Z a*(1/‖x i-RR a‖))+nr := by
 have a:nuclearRepulsion nuclei=nr:=by
  simp only [nr,←vsq,sqrt_sq (norm_nonneg _)]
  --> ⊢ nuclearRepulsion nuclei = ∑ x ∈ range 7, ∑ x_1 ∈ range (6 - x), Z x * Z (x + x_1 + 1) / ‖vec (R x) - vec (R (x + x_1 + 1))‖
  simp [nuc,List.range_succ,nuclearRepulsion,sum_range_succ,RR,add_assoc]
 have b (i j):1/‖x i-x j‖=(if j < i then 1/‖x i-x j‖ else 0)+(if i<j then 1/‖x j-x i‖ else 0):=by
  rcases lt_trichotomy i j with h|h|h
  --> h : i < j
  · simp [h,h.not_gt,norm_sub_rev]
  --> h : i = j
  · simp [h]
  --> h : j < i
  · simp [h,h.not_gt]
 have c:(∑i,∑j,1/‖x i-x j‖)/2=∑i,∑j∈Iio i,1/‖x i-x j‖:=by
  rw [sum_congr rfl fun i _=>sum_congr rfl fun j _=>b i j]
  --> ⊢ (∑ i, ∑ j, ((if j < i then 1 / ‖x i - x j‖ else 0) + if i < j then 1 / ‖x j - x i‖ else 0)) / 2 = ∑ i, ∑ j < i, 1 / ‖x i - x j‖
  simp only [sum_add_distrib];rw [sum_comm (f:=fun i j=>if i<j then _ else _)]
  --> ⊢ ((∑ x_1, ∑ x_2, if x_2 < x_1 then 1 / ‖x x_1 - x x_2‖ else 0) + ∑ y, ∑ x_1, if x_1 < y then 1 / ‖x y - x x_1‖ else 0) / 2 = ∑ i, ∑ j < i, 1 / ‖x i - x j‖
  simp only [←sum_filter,filter_gt_eq_Iio];/-> ⊢ (∑ x_1, ∑ x_2 < x_1, 1 / ‖x x_1 - x x_2‖ + ∑ x_1, ∑ x_2 < x_1, 1 / ‖x x_1 - x x_2‖) / 2 = ∑ x_1, ∑ x_2 < x_1, 1 / ‖x x_1 - x x_2‖ -/ ring
 rw [c,←a,←sum_sub_distrib]
 --> ⊢ M.potential x = ∑ x_1, (∑ j < x_1, 1 / ‖x x_1 - x j‖ - ∑ a ∈ range 7, Z a * (1 / ‖x x_1 - RR a‖)) + nuclearRepulsion nuclei
 show coulomb _ _+_=_
 --> ⊢ coulomb nuclei x + nuclearRepulsion nuclei = …
 congr 1;sc i;congr 1
 --> i : Fin 14;  x✝ : i ∈ univ
 --> ⊢ (List.map (fun n => n.1 / ‖x i - n.2‖) nuclei).sum = ∑ a ∈ range 7, Z a * (1 / ‖x i - RR a‖)
 simp [nuc,List.range_succ,sum_range_succ,add_assoc,div_eq_mul_inv]
lemma locA {f:Cf→ℝ} (c:Continuous f) (s:HasCompactSupport f) (i p) : Integrable fun x:Cf=>1/‖x i-p‖*f x :=
 loc (one (i:=i) (fun x=>1/‖x-p‖) (fun _ _=>G1 one_pos 0) (C1 one_pos 0 p)).1 c s
lemma locV {f:Cf→ℝ} (c:Continuous f) (s:HasCompactSupport f) : Integrable fun x=>M.potential x*f x := by
 have b (i j):Integrable fun x:Cf=>1/‖x i-x j‖*f x:=by
  by_cases e:i=j
  --> e : i = j
  · simp [e]
  --> e : ¬i = j
  exact loc (pair (fun _=>G1 one_pos 0) e (C2 one_pos one_pos 0 0)).1 c s
 simp only [Veq,add_mul,sub_mul,div_mul_eq_mul_div _ (2:ℝ),sum_mul,mul_assoc]
 --> ⊢ Integrable (fun x => (∑ x_1, ∑ i, 1 / ‖x x_1 - x i‖ * f x) / 2 - ∑ x_1, ∑ x_2 ∈ range 7, Z x_2 * (1 / ‖x x_1 - RR x_2‖ * f x) + nr * f x) volume
 exact (((integrable_finset_sum _ fun i _=>integrable_finset_sum _ fun j _=>b i j).div_const 2).sub (integrable_finset_sum _ fun i _=>integrable_finset_sum _ fun a _=>(locA c s i _).const_mul _)).add ((c.integrable_of_hasCompactSupport s).const_mul _)
abbrev ek (k:Fin 3):Space:=EuclideanSpace.single k 1
abbrev dd (f:Cf→ℝ) (i:Fin 14) (k:Fin 3) (x:Cf):=fderiv ℝ f x (Pi.single i (ek k))
lemma Eeq (f) : M.energy f=∫x,(∑i,∑k,dd f i k x^2/2)+M.potential x*f x^2 := by
 simp only [Particles.energy,kinetic,M,molecule,mul_one]
lemma dev {f:Space→ℝ} (h:Differentiable ℝ f) (j) (x v:Cf) : fderiv ℝ (fun x:Cf=>f (x j)) x v=fderiv ℝ f (x j) (v j) := by
 have:=((h (x j)).hasFDerivAt.comp x (hasFDerivAt_apply (𝕜:=ℝ) j x)).fderiv
 --> this : fderiv ℝ (f ∘ fun f => f j) x = fderiv ℝ f (x j) ∘SL ContinuousLinearMap.proj j
 exact congrArg (· v) this
abbrev Pm:=Equiv.Perm (Fin 14)
def sp (i:Fin 14):=i.val/7
@[irreducible] def PG:Finset Pm:=@Finset.filter _ (fun s=>∀i,sp (s i)=sp i) (Classical.decPred _) (@univ _ (Fintype.ofFinite _))
lemma mPG {s} : s∈PG↔∀i,sp (s i)=sp i := by simp [PG]
def sg (s:Pm):ℝ:=((Equiv.Perm.sign s:ℤ):ℝ)
lemma sg2 (s) : sg s*sg s=1 := by unfold sg;rcases Int.units_eq_one_or (Equiv.Perm.sign s) with h|h <;> simp [h]
lemma sgw (s) {i j} (h:i≠j) : sg (s*Equiv.swap i j)= -sg s := by simp [sg,h]
lemma mw {s} (h:s∈PG) (i j) : s*Equiv.swap i j∈PG↔sp i=sp j := by
 simp only [mPG,Equiv.Perm.mul_apply,mPG.1 h]
 --> ⊢ (∀ (i_1 : Fin 14), sp ((Equiv.swap i j) i_1) = sp i_1) ↔ sp i = sp j
 exact ⟨fun h=>by simpa using h j,fun h k=>by grind⟩
lemma agree {s t:Pm} {i j} (a:t≠s) (b:t≠s*Equiv.swap i j) : ∃k,k≠i∧k≠j∧s k≠t k := by
 by_contra! h
 --> h : ∀ (k : Fin 14), k ≠ i → k ≠ j → s k = t k  ⊢ False
 have u (k) (e:k=i∨k=j):t k=s i∨t k=s j:=by
  obtain ⟨l,hl⟩:=s.surjective (t k)
  --> l : Fin 14;  hl : s l = t k
  have:=h l;have:=t.injective (a₁:=l) (a₂:=k);/-> this✝ : l ≠ i → l ≠ j → s l = t l;  this : t l = t k → l = k -/ grind
 have:=u i (.inl rfl);have:=u j (.inr rfl);have:=t.injective (a₁:=i) (a₂:=j)
 --> this✝¹ : t i = s i ∨ t i = s j;  this✝ : t j = s i ∨ t j = s j;  this : t i = t j → i = j
 by_cases e:t i=s i
 --> e : t i = s i
 · exact a (Equiv.ext fun k=>by grind)
 --> e : ¬t i = s i
 · exact b (Equiv.ext fun k=>by simp only [Equiv.Perm.mul_apply];/-> k : Fin 14  ⊢ t k = s ((Equiv.swap i j) k) -/ grind)
def Sl (f:Fin 14→Fin 14→Space→ℝ) (x:Cf):=∑s∈PG,sg s*∏k,f k (s k) (x k)
lemma slsq {f:Fin 14→Fin 14→Space→ℝ} {w:Cf→ℝ} {v:Pm→Pm→ℝ} (h:∀s∈PG,∀t∈PG,HV (fun x=>w x*∏k,f k (s k) (x k)*f k (t k) (x k)) (v s t)) : HV (fun x=>w x*Sl f x^2) (∑s∈PG,∑t∈PG,sg s*sg t*v s t) :=
 (Has.sum PG fun s a=>Has.sum PG fun t b=>(h s a t b).mul _).cg (fun x=>by rw [Sl,sq,sum_mul_sum];simp only [mul_sum,prod_mul_distrib];sc s;sc t;ring) rfl
def ON (f:Fin 14→Space→ℝ):=∀a b,sp a=sp b→HV (fun x=>f a x*f b x) (if a=b then 1 else 0)
lemma spe {s t} (a:s∈PG) (b:t∈PG) (k) : sp (s k)=sp (t k) := by rw [mPG.1 a,mPG.1 b]
lemma sl1 (f:Fin 14→Fin 14→Space→ℝ) (i) (o:∀k,k≠i→ON (f k)) (w:Space→ℝ) {v:Fin 14→Fin 14→ℝ} (h:∀a b,HV (fun x=>f i a x*f i b x*w x) (v a b)) : HV (fun x=>w (x i)*Sl f x^2) (∑s∈PG,v (s i) (s i)) := by
 refine (slsq (f:=f) fun s a t b=>one w (fun k e=>o k e _ _ (spe a b k)) (h (s i) (t i))).cg (fun _=>rfl) (sum_congr rfl fun s a=>?_)
 --> s : Pm;  a : s ∈ PG
 --> ⊢ v (s i) (s i) = ∑ t ∈ PG, sg s * sg t * ∏ k, if k = i then v (s i) (t i) else if s k = t k then 1 else 0
 rw [sum_eq_single_of_mem s a]
 --> ⊢ v (s i) (s i) = sg s * sg s * ∏ k, if k = i then v (s i) (s i) else if s k = s k then 1 else 0
 · simp [sg2]
 --> ⊢ ∀ b ∈ PG, b ≠ s → (sg s * sg b * ∏ k, if k = i then v (s i) (b i) else if s k = b k then 1 else 0) = 0
 intro t _ e
 --> t : Pm;  a✝ : t ∈ PG;  e : t ≠ s
 --> ⊢ (sg s * sg t * ∏ k, if k = i then v (s i) (t i) else if s k = t k then 1 else 0) = 0
 obtain ⟨k,u,_,v⟩:=agree (i:=i) (j:=i) e (by rw [Equiv.swap_self];/-> ⊢ t ≠ s * Equiv.refl (Fin 14) -/ exact e)
 --> h : ∀ (a b : Fin 14), HV (fun x => f i a x * f i b x * w x) (v✝ a b);  k : Fin 14;  u left✝ : k ≠ i
 --> v : s k ≠ t k
 --> ⊢ (sg s * sg t * ∏ k, if k = i then v✝ (s i) (t i) else if s k = t k then 1 else 0) = 0
 rw [prod_eq_zero (mem_univ k) (by simp [u,v]),mul_zero]
lemma sl2 {f} (o:ON f) {v:Fin 14→Fin 14→Fin 14→Fin 14→ℝ} (h:∀a b c d,HV (fun z:Space×Space=>f a z.1*f b z.1*(f c z.2*f d z.2*(1/‖z.1-z.2‖))) (v a b c d)) (i j) : HV (fun x:Cf=>1/‖x i-x j‖*Sl (fun _=>f) x^2) (∑s∈PG,(v (s i) (s i) (s j) (s j)-if sp (s i)=sp (s j) then v (s i) (s j) (s j) (s i) else 0)) := by
 by_cases e:i=j
 --> e : i = j
 · simp [e,Has]
 --> e : ¬i = j
 refine (slsq (f:=fun _=>f) fun s a t b=>pair (fun k=>o _ _ (spe a b k)) e (h (s i) (t i) (s j) (t j))).cg (fun _=>rfl) (sum_congr rfl fun s a=>?_)
 --> s : Pm;  a : s ∈ PG
 --> ⊢ … = ∑ t ∈ PG, sg s * sg t * (v (s i) (t i) (s j) (t j) * ∏ k, if k = i ∨ k = j then 1 else if s k = t k then 1 else 0)
 simp only [mPG.1 a]
 --> ⊢ (v (s i) (s i) (s j) (s j) - if sp i = sp j then v (s i) (s j) (s j) (s i) else 0) = …
 by_cases q:sp i=sp j
 --> q : sp i = sp j
 · rw [sum_eq_add_of_mem s _ a ((mw a i j).2 q) (by simp [e])]
   --> ⊢ … = sg s * sg s * (v (s i) (s i) (s j) (s j) * ∏ k, if k = i ∨ k = j then 1 else if s k = s k then 1 else 0) + sg s * sg (s * Equiv.swap i j) * (v (s i) ((s * Equiv.swap i j) i) (s j) ((s * Equiv.swap i j) j) * ∏ k, if k = i ∨ k = j then 1 else if s k = (s * Equiv.swap i j) k then 1 else 0)
   · rw [sgw s e,prod_eq_one (by simp),prod_eq_one (by intro k _;simp only [Equiv.Perm.mul_apply];/-> k : Fin 14;  a✝ : k ∈ univ  ⊢ (if k = i ∨ k = j then 1 else if s k = s ((Equiv.swap i j) k) then 1 else 0) = 1 -/ grind)]
     --> ⊢ … = sg s * sg s * (v (s i) (s i) (s j) (s j) * 1) + sg s * -sg s * (… * 1)
     simp [sg2,q,sub_eq_add_neg]
   --> ⊢ ∀ c ∈ PG, c ≠ s ∧ c ≠ s * Equiv.swap i j → sg s * sg c * (v (s i) (c i) (s j) (c j) * ∏ k, if k = i ∨ k = j then 1 else if s k = c k then 1 else 0) = 0
   intro t _ e
   --> t : Pm;  a✝ : t ∈ PG;  e : t ≠ s ∧ t ≠ s * Equiv.swap i j
   --> ⊢ sg s * sg t * (v (s i) (t i) (s j) (t j) * ∏ k, if k = i ∨ k = j then 1 else if s k = t k then 1 else 0) = 0
   obtain ⟨k,u,w,v⟩:=agree e.1 e.2
   --> h : ∀ (a b c d : Fin 14), HV (fun z => f a z.1 * f b z.1 * (f c z.2 * f d z.2 * (1 / ‖z.1 - z.2‖))) (v✝ a b c d)
   --> k : Fin 14;  u : k ≠ i;  w : k ≠ j;  v : s k ≠ t k
   --> ⊢ sg s * sg t * (v✝ (s i) (t i) (s j) (t j) * ∏ k, if k = i ∨ k = j then 1 else if s k = t k then 1 else 0) = 0
   rw [prod_eq_zero (mem_univ k) (by simp [u,v,w])];/-> ⊢ sg s * sg t * (v✝ (s i) (t i) (s j) (t j) * 0) = 0 -/ simp
 --> q : ¬sp i = sp j
 · rw [sum_eq_single_of_mem s a]
   --> ⊢ … = sg s * sg s * (v (s i) (s i) (s j) (s j) * ∏ k, if k = i ∨ k = j then 1 else if s k = s k then 1 else 0)
   · simp [sg2,q]
   --> ⊢ ∀ b ∈ PG, b ≠ s → sg s * sg b * (v (s i) (b i) (s j) (b j) * ∏ k, if k = i ∨ k = j then 1 else if s k = b k then 1 else 0) = 0
   intro t b e
   --> t : Pm;  b : t ∈ PG;  e : t ≠ s
   --> ⊢ sg s * sg t * (v (s i) (t i) (s j) (t j) * ∏ k, if k = i ∨ k = j then 1 else if s k = t k then 1 else 0) = 0
   obtain ⟨k,u,w,v⟩:=agree (i:=i) (j:=j) e (fun z=>q ((mw a i j).1 (z ▸ b)))
   --> h : ∀ (a b c d : Fin 14), HV (fun z => f a z.1 * f b z.1 * (f c z.2 * f d z.2 * (1 / ‖z.1 - z.2‖))) (v✝ a b c d)
   --> k : Fin 14;  u : k ≠ i;  w : k ≠ j;  v : s k ≠ t k
   --> ⊢ sg s * sg t * (v✝ (s i) (t i) (s j) (t j) * ∏ k, if k = i ∨ k = j then 1 else if s k = t k then 1 else 0) = 0
   rw [prod_eq_zero (mem_univ k) (by simp [u,v,w])];simp
lemma slP (f) : Pauli 7 (Sl fun _=>f) := by
 intro i j e h x
 --> i j : Fin 14;  e : i ≠ j;  h : ↑i < 7 ↔ ↑j < 7;  x : Fin 14 → Space
 --> ⊢ Sl (fun x => f) (x ∘ ⇑(Equiv.swap i j)) = -Sl (fun x => f) x
 have q:sp i=sp j:=by unfold sp;/-> ⊢ ↑i / 7 = ↑j / 7 -/ omega
 rw [Sl,Sl,←sum_neg_distrib]
 --> ⊢ ∑ s ∈ PG, sg s * ∏ k, f (s k) ((x ∘ ⇑(Equiv.swap i j)) k) = ∑ x_1 ∈ PG, -(sg x_1 * ∏ k, f (x_1 k) (x k))
 refine sum_nbij' (·*Equiv.swap i j) (·*Equiv.swap i j) (fun s a=>(mw a i j).2 q) (fun s a=>(mw a i j).2 q) (by simp) (by simp) fun s _=>?_
 --> s : Pm;  x✝ : s ∈ PG  ⊢ … = -(sg (s * Equiv.swap i j) * ∏ k, f ((s * Equiv.swap i j) k) (x k))
 rw [sgw s e,←Equiv.prod_comp (Equiv.swap i j)];/-> ⊢ sg s * ∏ i_1, f (s ((Equiv.swap i j) i_1)) ((x ∘ ⇑(Equiv.swap i j)) ((Equiv.swap i j) i_1)) = -(-sg s * …) -/ simp
lemma slD {f:Fin 14→Space→ℝ} (h:∀a,Differentiable ℝ (f a)) (i k x) : dd (Sl fun _=>f) i k x=Sl (fun j a y=>if j=i then fderiv ℝ (f a) y (ek k) else f a y) x := by
 unfold dd Sl
 --> ⊢ (fderiv ℝ (fun x => ∑ s ∈ PG, sg s * ∏ k, (fun x => f) k (s k) (x k)) x) (Pi.single i (ek k)) = ∑ s ∈ PG, sg s * ∏ k_1, … k_1 (s k_1) (x k_1)
 rw [fderiv_fun_sum (by intros;fun_prop),ContinuousLinearMap.sum_apply];sc s
 --> s : Pm;  x✝ : s ∈ PG  ⊢ (fderiv ℝ (fun x => …) x) (Pi.single i (ek k)) = …
 rw [fderiv_const_mul (by fun_prop),fderiv_finset_prod (by intros;/-> a✝ : i✝ ∈ univ  ⊢ DifferentiableAt ℝ (fun x => (fun x => f) i✝ (s i✝) (x i✝)) x -/ fun_prop)]
 --> ⊢ (sg s • ∑ i, (∏ j ∈ univ.erase i, (fun x => f) j (s j) (x j)) • fderiv ℝ (fun x => (fun x => f) i (s i) (x i)) x) (Pi.single i (ek k)) = …
 simp only [ContinuousLinearMap.smul_apply,ContinuousLinearMap.sum_apply,dev (h _),smul_eq_mul]
 --> ⊢ sg s * ∑ x_1, (∏ x_2 ∈ univ.erase x_1, f (s x_2) (x x_2)) * (fderiv ℝ (f (s x_1)) (x x_1)) (Pi.single i (ek k) x_1) = sg s * ∏ x_1, if x_1 = i then (fderiv ℝ (f (s x_1)) (x x_1)) (ek k) else f (s x_1) (x x_1)
 congr 1
 --> ⊢ ∑ x_1, (∏ x_2 ∈ univ.erase x_1, f (s x_2) (x x_2)) * (fderiv ℝ (f (s x_1)) (x x_1)) (Pi.single i (ek k) x_1) = ∏ x_1, if x_1 = i then (fderiv ℝ (f (s x_1)) (x x_1)) (ek k) else f (s x_1) (x x_1)
 rw [Fintype.sum_eq_single i (by intro j e;simp [e]),←prod_erase_mul _ _ (mem_univ i)]
 --> ⊢ (∏ x_1 ∈ univ.erase i, f (s x_1) (x x_1)) * (fderiv ℝ (f (s i)) (x i)) (Pi.single i (ek k) i) = (∏ x_1 ∈ univ.erase i, …) * if i = i then (fderiv ℝ (f (s i)) (x i)) (ek k) else f (s i) (x i)
 congr 1
 --> ⊢ ∏ x_1 ∈ univ.erase i, f (s x_1) (x x_1) = ∏ x_1 ∈ univ.erase i, …
 · exact prod_congr rfl fun j e=>by simp [(mem_erase.1 e).1]
 --> ⊢ (fderiv ℝ (f (s i)) (x i)) (Pi.single i (ek k) i) = if i = i then (fderiv ℝ (f (s i)) (x i)) (ek k) else f (s i) (x i)
 · simp
open Filter Topology in
lemma cut {f:Cf→ℝ} (c:ContDiff ℝ (⊤:ℕ∞) f) (P:Pauli 7 f) {m L:ℝ} (h:HV (fun x=>f x^2) m) (p:0 < m) (d:∀i k,Integrable fun x=>dd f i k x^2) (v:Integrable fun x=>M.potential x*f x^2) (l:∀u,M.IsState u→L≤M.energy u) : L*m≤M.energy f := by
 let b:ContDiffBump (0:Space):=⟨1,2,one_pos,one_lt_two⟩
 obtain ⟨w,wc,ws,w0,wp⟩:∃w:Cf→ℝ,ContDiff ℝ (⊤:ℕ∞) w∧HasCompactSupport w∧w 0=1∧∀(s:Pm) (x:Cf),w (x ∘ s)=w x:=by
  refine ⟨fun x=>∏i,b (x i),contDiff_prod fun i _=>b.contDiff.comp (by fun_prop),.intro (isCompact_univ_pi fun _=>b.hasCompactSupport) fun x e=>?_,?_,fun s x=>Equiv.prod_comp s fun i=>b (x i)⟩
  --> x : Cf;  e : x ∉ Set.univ.pi fun x => tsupport ↑b  ⊢ ∏ i, ↑b (x i) = 0
  · simp only [Set.mem_univ_pi,not_forall] at e
    --> e : ∃ x_1, x x_1 ∉ tsupport ↑b
    obtain ⟨i,e⟩:=e
    --> i : Fin 14;  e : x i ∉ tsupport ↑b
    exact prod_eq_zero (mem_univ i) (image_eq_zero_of_notMem_tsupport e)
  --> ⊢ (fun x => ∏ i, ↑b (x i)) 0 = 1
  · exact prod_eq_one fun _ _=>b.one_of_mem_closedBall (by simp [b])
 have w1:=wc.continuous;have w2:=wc.continuous_fderiv (by simp);have f1:=c.continuous;have f2:=c.continuous_fderiv (by simp)
 --> w1 : Continuous w;  w2 : Continuous (fderiv ℝ w);  f1 : Continuous f;  f2 : Continuous (fderiv ℝ f)
 have w3:=wc.differentiable (by simp);have f3:=c.differentiable (by simp)
 --> w3 : Differentiable ℝ w;  f3 : Differentiable ℝ f
 have key {u:Cf→ℝ} (a:Continuous u) (s:HasCompactSupport u) {z:Cf→ℝ} (i:Integrable z):(∀t:ℝ,Integrable fun x=>u (t•x)*z x)∧Continuous fun t:ℝ=>∫x,u (t•x)*z x:=by
  obtain ⟨B,e⟩:=a.bounded_above_of_compact_support s
  --> B : ℝ;  e : ∀ (x : Cf), ‖u x‖ ≤ B
  have j (t:ℝ):Integrable fun x=>u (t•x)*z x:=i.bdd_mul (Continuous.aestronglyMeasurable (by fun_prop)) (.of_forall fun _=>e _)
  exact ⟨j,continuous_of_dominated (fun t=>(j t).1) (fun t=>.of_forall fun x=>by rw [norm_mul];gcongr;exact e _) (i.norm.const_mul B) (.of_forall fun x=>by fun_prop)⟩
 let Ok (F:ℝ→Cf→ℝ):=∃e:ℝ→ℝ,Continuous e∧∀t,HV (F t) (e t)
 have k2 {z:Cf→ℝ} (i:Integrable z):=key (w1.mul w1) ws.mul_left i
 --> k2 : ∀ {z : Cf → ℝ}, Integrable z volume → (∀ (t : ℝ), Integrable (fun x => (w * w) (t • x) * z x) volume) ∧ Continuous fun t => ∫ (x : Cf), (w * w) (t • x) * z x
 let u (t:ℝ) (x:Cf):=w (t•x)*f x
 have uc (t):ContDiff ℝ (⊤:ℕ∞) (u t):=by unfold u;/-> ⊢ ContDiff ℝ ↑⊤ fun x => w (t • x) * f x -/ fun_prop
 have kk (i k):Ok fun t x=>dd (u t) i k x^2:=by
  have a:Continuous (dd w i k):=by unfold dd;/-> ⊢ Continuous fun x => (fderiv ℝ w x) (Pi.single i (ek k)) -/ fun_prop
  have j:Integrable (f*dd f i k):=((memLp_two_iff_integrable_sq f1.aestronglyMeasurable).2 h.1).integrable_mul ((memLp_two_iff_integrable_sq (Continuous.aestronglyMeasurable (by unfold dd;fun_prop))).2 (d i k))
  have A:=k2 (d i k);have B:=key (a.mul w1) ws.mul_left j;have C:=key (a.mul a) (ws.fderiv_apply ℝ _).mul_left h.1
  --> A : (∀ (t : ℝ), Integrable (fun x => (w * w) (t • x) * dd f i k x ^ 2) volume) ∧ Continuous fun t => ∫ (x : Cf), (w * w) (t • x) * dd f i k x ^ 2
  --> B : (∀ (t : ℝ), Integrable (fun x => (dd w i k * w) (t • x) * (f * dd f i k) x) volume) ∧ Continuous fun t => ∫ (x : Cf), (dd w i k * w) (t • x) * (f * dd f i k) x
  --> C : (∀ (t : ℝ), Integrable (fun x => (dd w i k * dd w i k) (t • x) * f x ^ 2) volume) ∧ Continuous fun t => ∫ (x : Cf), (dd w i k * dd w i k) (t • x) * f x ^ 2
  refine ⟨_,(A.2.add ((continuous_const_mul 2).mul B.2)).add ((continuous_pow 2).mul C.2),fun t=>((Has.add ⟨A.1 t,rfl⟩ (Has.mul ⟨B.1 t,rfl⟩ (2*t))).add (Has.mul ⟨C.1 t,rfl⟩ (t^2))).cg (fun x=>?_) rfl⟩
  --> t : ℝ;  x : Cf
  --> ⊢ (fun t x => dd (u t) i k x ^ 2) t x = (w * w) (t • x) * dd f i k x ^ 2 + 2 * t * ((dd w i k * w) (t • x) * (f * dd f i k) x) + t ^ 2 * ((dd w i k * dd w i k) (t • x) * f x ^ 2)
  simp only [dd,u,Pi.mul_apply];rw [fderiv_fun_mul (by fun_prop) (f3 x),fderiv_comp_smul];simp;/-> ⊢ (w (t • x) * (fderiv ℝ f x) (Pi.single i (ek k)) + f x * (t * (fderiv ℝ w (t • x)) (Pi.single i (ek k)))) ^ 2 = w (t • x) * w (t • x) * (fderiv ℝ f x) (Pi.single i (ek k)) ^ 2 + 2 * t * ((fderiv ℝ w (t • x)) (Pi.single i (ek k)) * w (t • x) * (f x * (fderiv ℝ f x) (Pi.single i (ek k)))) + t ^ 2 * ((fderiv ℝ w (t • x)) (Pi.single i (ek k)) * (fderiv ℝ w (t • x)) (Pi.single i (ek k)) * f x ^ 2) -/ ring
 choose e ec eh using kk
 --> e : Fin 14 → Fin 3 → ℝ → ℝ;  ec : ∀ (i : Fin 14) (k : Fin 3), Continuous (e i k)
 --> eh : ∀ (i : Fin 14) (k : Fin 3) (t : ℝ), HV ((fun t x => dd (u t) i k x ^ 2) t) (e i k t)
 have u0:u 0=f:=by simp [u,w0]
 have Ec:Continuous fun t=>M.energy (u t):=by
  refine ((show Continuous fun t=>∑i,∑k,e i k t/2 by fun_prop).add (k2 v).2).congr fun t=>?_
  --> t : ℝ
  --> ⊢ ((fun t => ∑ i, ∑ k, e i k t / 2) + fun t => ∫ (x : Cf), (w * w) (t • x) * (fun x => M.potential x * f x ^ 2) x) t = M.energy (u t)
  rw [Eeq]
  --> ⊢ … = ∫ (x : Cf), ∑ i, ∑ k, dd (u t) i k x ^ 2 / 2 + M.potential x * u t x ^ 2
  exact (((Has.sum univ fun i _=>Has.sum univ fun k _=>(eh i k t).div 2).add ⟨(k2 v).1 t,rfl⟩).cg (fun x=>by congr 1;simp only [u,Pi.mul_apply];ring) rfl).2.symm
 have Nc:Continuous fun t=>∫x,u t x^2:=(k2 h.1).2.congr fun t=>by congr 1;ext x;simp only [u,Pi.mul_apply];/-> t : ℝ;  x : Cf  ⊢ w (t • x) * w (t • x) * f x ^ 2 = (w (t • x) * f x) ^ 2 -/ ring
 have A:=(Ec.tendsto 0).mono_left (nhdsWithin_le_nhds (s:={0}ᶜ));have B:=(Nc.tendsto 0).mono_left (nhdsWithin_le_nhds (s:={0}ᶜ))
 --> A : Tendsto (fun t => M.energy (u t)) (𝓝[≠] 0) (𝓝 (M.energy (u 0)))
 --> B : Tendsto (fun t => ∫ (x : Cf), u t x ^ 2) (𝓝[≠] 0) (𝓝 (∫ (x : Cf), u 0 x ^ 2))
 rw [u0] at A B;rw [h.2] at B
 --> A : Tendsto (fun t => M.energy (u t)) (𝓝[≠] 0) (𝓝 (M.energy f))
 --> B : Tendsto (fun t => ∫ (x : Cf), u t x ^ 2) (𝓝[≠] 0) (𝓝 m)
 refine le_of_tendsto_of_tendsto (B.const_mul L) A ?_
 --> ⊢ (fun x => L * ∫ (x_1 : Cf), u x x_1 ^ 2) ≤ᶠ[𝓝[≠] 0] fun t => M.energy (u t)
 filter_upwards [self_mem_nhdsWithin,B.eventually (lt_mem_nhds p)] with t t0 q
 --> t : ℝ;  t0 : t ∈ {0}ᶜ;  q : 0 < ∫ (x : Cf), u t x ^ 2  ⊢ L * ∫ (x : Cf), u t x ^ 2 ≤ M.energy (u t)
 obtain ⟨a,ha⟩:∃a:ℝ,a^2=(∫x,u t x^2)⁻¹:=⟨_,sq_sqrt (inv_pos.2 q).le⟩
 have z:=l (fun x=>a*u t x) ⟨contDiff_const.mul (uc t),(ws.comp_smul t0).mul_right.mul_left,fun i j e s x=>by
  --> ec : ∀ (i : Fin 14) (k : Fin 3), Continuous (e✝ i k)
  --> eh : ∀ (i : Fin 14) (k : Fin 3) (t : ℝ), HV ((fun t x => dd (u t) i k x ^ 2) t) (e✝ i k t)
  --> i j : Fin 14;  e : i ≠ j;  s : ↑i < 7 ↔ ↑j < 7;  x : Fin 14 → Space
  --> ⊢ (fun x => a * u t x) (x ∘ ⇑(Equiv.swap i j)) = -(fun x => a * u t x) x
  show a*(w ((t•x)∘Equiv.swap i j)*_)= -(a*(_*_))
  --> ⊢ a * (w ((t • x) ∘ ⇑(Equiv.swap i j)) * f (x ∘ ⇑(Equiv.swap i j))) = -(a * (w (t • x) * f x))
  rw [wp,P i j e s];ring,by simp only [mul_pow a,integral_const_mul,ha,inv_mul_cancel₀ q.ne']⟩
 --> z : L ≤ M.energy fun x => a * u t x
 rw [←le_div_iff₀ q,div_eq_inv_mul,←ha]
 --> ⊢ L ≤ a ^ 2 * M.energy (u t)
 refine z.trans_eq ?_
 --> ⊢ (M.energy fun x => a * u t x) = a ^ 2 * M.energy (u t)
 rw [Eeq,Eeq,←integral_const_mul];congr 1;ext x
 --> x : Cf
 --> ⊢ ∑ i, ∑ k, dd (fun x => a * u t x) i k x ^ 2 / 2 + M.potential x * (a * u t x) ^ 2 = a ^ 2 * (∑ i, ∑ k, dd (u t) i k x ^ 2 / 2 + M.potential x * u t x ^ 2)
 simp only [dd,fderiv_const_mul ((uc t).differentiable (by simp) x),ContinuousLinearMap.smul_apply,smul_eq_mul,mul_pow a,mul_div_assoc,←mul_sum];/-> ⊢ a ^ 2 * ∑ i, ∑ i_1, (fderiv ℝ (u t) x) (Pi.single i (ek i_1)) ^ 2 / 2 + M.potential x * (a ^ 2 * u t x ^ 2) = a ^ 2 * (∑ x_1, ∑ x_2, (fderiv ℝ (u t) x) (Pi.single x_1 (ek x_2)) ^ 2 / 2 + M.potential x * u t x ^ 2) -/ ring
def ip (u v:ℕ→ℝ):=∑p∈range n,∑q∈range n,u p*v q*S p q
lemma Se (p q) : S p q=G (W p+W q) (vec (X p)) (vec (X q)) := by rw [G,vsq,S]
lemma ips (u v) : ip u v=ip v u := by
 rw [ip,sum_comm];sc p;sc q;rw [Se,Se,G,G,norm_sub_rev,add_comm];/-> p : ℕ;  x✝¹ : p ∈ range n;  q : ℕ;  x✝ : q ∈ range n  ⊢ u q * v p * gau (W p + W q) (‖vec (X p) - vec (X q)‖ ^ 2) = v p * u q * gau (W p + W q) (‖vec (X p) - vec (X q)‖ ^ 2) -/ ring
lemma orth (F:Facts) (i) : i<7→∀j < i,ip (U i) (U j)=0 := by
 induction i using Nat.strong_induction_on with | _ i ih=>
 --> ih : ∀ m < i, m < 7 → ∀ j < m, ip (U m) (U j) = 0
 intro h j e
 --> h : i < 7;  j : ℕ;  e : j < i
 have a (r):U i r=D i r-∑k∈range i,ip (D i) (U k)/ip (U k) (U k)*U k r:=by
  rw [U];congr 1;/-> ⊢ (∑ j ∈ range i, if j < i then ((∑ p ∈ range n, ∑ q ∈ range n, D i p * U j q * S p q) / ∑ p ∈ range n, ∑ q ∈ range n, U j p * U j q * S p q) * U j r else 0) = … -/ exact sum_congr rfl fun k h=>if_pos (mem_range.1 h)
 have b (c:ℕ→ℝ):ip (fun r=>D i r-∑k∈range i,c k*U k r) (U j)=ip (D i) (U j)-∑k∈range i,c k*ip (U k) (U j):=by
  simp only [ip,sub_mul,sum_sub_distrib,sum_mul,mul_sum,mul_assoc,sum_comm (s:=range n) (t:=range i)]
 rw [funext a,b,sum_eq_single_of_mem j (mem_range.2 e),div_mul_cancel₀,sub_self]
 --> ⊢ ip (U j) (U j) ≠ 0
 · exact (F.2.1 j (by omega)).ne'
 --> ⊢ ∀ b ∈ range i, b ≠ j → ip (D i) (U b) / ip (U b) (U b) * ip (U b) (U j) = 0
 intro k u v
 --> k : ℕ;  u : k ∈ range i;  v : k ≠ j  ⊢ ip (D i) (U k) / ip (U k) (U k) * ip (U k) (U j) = 0
 rw [mem_range] at u
 --> u : k < i
 rcases v.lt_or_gt with v|v
 --> v : k < j
 · rw [ips (U k) (U j),ih j e (by omega) k v,mul_zero]
 --> v : j < k
 · rw [ih k u (by omega) j v,mul_zero]
def orb (i:ℕ) (x:Space):=∑p∈range n,C i p*G (W p) x (vec (X p))
@[fun_prop] lemma Gs (a p) : ContDiff ℝ (⊤:ℕ∞) fun x=>G a x p := by simp only [G,gau,nsq];/-> ⊢ ContDiff ℝ ↑⊤ fun x => rexp ((-∑ x_1, (x.ofLp x_1 - p.ofLp x_1) ^ 2) / a) / √(π * a) ^ 3 -/ fun_prop
@[fun_prop] lemma os (i) : ContDiff ℝ (⊤:ℕ∞) (orb i) := by unfold orb;/-> ⊢ ContDiff ℝ ↑⊤ fun x => ∑ p ∈ range n, C i p * G (W p) x (vec (X p)) -/ fun_prop
lemma od (i x k) : fderiv ℝ (orb i) x (ek k)=∑p∈range n,C i p*(-2/W p*(x k-X p k))*G (W p) x (vec (X p)) := by
 have h:=HasFDerivAt.fun_sum (u:=range n) fun p _=>((((hasFDerivAt_id x).sub_const (vec (X p))).norm_sq.neg.mul_const (W p)⁻¹).exp.mul_const (√(π*W p)^3)⁻¹).const_mul (C i p)
 --> h : HasFDerivAt (fun y => ∑ i_1 ∈ range n, C i i_1 * (rexp ((-fun x => ‖id x - vec (X i_1)‖ ^ 2) y * (W i_1)⁻¹) * (√(π * W i_1) ^ 3)⁻¹)) (∑ i_1 ∈ range n, C i i_1 • (√(π * W i_1) ^ 3)⁻¹ • rexp ((-fun x => ‖id x - vec (X i_1)‖ ^ 2) x * (W i_1)⁻¹) • (W i_1)⁻¹ • -(2 • (innerSL ℝ) (id x - vec (X i_1)) ∘SL ContinuousLinearMap.id ℝ Space)) x
 erw [HasFDerivAt.fderiv (f:=orb i) h,ContinuousLinearMap.sum_apply];sc p
 --> p : ℕ;  x✝ : p ∈ range n
 --> ⊢ (C i p • (√(π * W p) ^ 3)⁻¹ • rexp ((-fun x => ‖id x - vec (X p)‖ ^ 2) x * (W p)⁻¹) • (W p)⁻¹ • -(2 • (innerSL ℝ) (id x - vec (X p)) ∘SL ContinuousLinearMap.id ℝ Space)) (ek k) = …
 simp [G,gau,EuclideanSpace.inner_single_right,vec,div_eq_mul_inv];/-> ⊢ C i p * ((√(π * W p) ^ 3)⁻¹ * (rexp (-(‖x - WithLp.toLp 2 fun k => X p ↑k‖ ^ 2 * (W p)⁻¹)) * ((W p)⁻¹ * (2 * (x.ofLp k - X p ↑k))))) = C i p * (2 * (W p)⁻¹ * (x.ofLp k - X p ↑k)) * (rexp (-(‖x - WithLp.toLp 2 fun k => X p ↑k‖ ^ 2 * (W p)⁻¹)) * (√(π * W p) ^ 3)⁻¹) -/ ring
section
variable (F:Facts)
include F
lemma Wp {p} (h:p∈range n) : 0<W p := F.1 p (mem_range.1 h)
lemma WWp {p q} (a:p∈range n) (b:q∈range n) : 0<WW p q := by have:=Wp F a;have:=Wp F b;unfold WW;/-> this✝ : 0 < W p;  this : 0 < W q  ⊢ 0 < W p * W q / (W p + W q) -/ positivity
lemma pp {p q} (a:p∈range n) (b:q∈range n) (x) : G (W p) x (vec (X p))*G (W q) x (vec (X q))=S p q*G (WW p q) x (vec (XX p q)) := by
 rw [Gm (Wp F a) (Wp F b),Se];congr 2;ext k;simp [mid,vec,XX];/-> k : Fin 3  ⊢ (W p + W q)⁻¹ * (W q * X p ↑k) + (W p + W q)⁻¹ * (W p * X q ↑k) = (W q * X p ↑k + W p * X q ↑k) / (W p + W q) -/ ring
lemma oo (u v:ℕ→ℝ) (x) : (∑p∈range n,u p*G (W p) x (vec (X p)))*(∑p∈range n,v p*G (W p) x (vec (X p)))=∑p∈range n,∑q∈range n,u p*v q*S p q*G (WW p q) x (vec (XX p q)) := by
 rw [sum_mul_sum];/-> ⊢ ∑ i ∈ range n, ∑ j ∈ range n, u i * G (W i) x (vec (X i)) * (v j * G (W j) x (vec (X j))) = … -/ exact sum_congr rfl fun p a=>sum_congr rfl fun q b=>by linear_combination u p*v q*pp F a b x
lemma ss {α} [MeasureSpace α] {f:ℕ→ℕ→α→ℝ} {v:ℕ→ℕ→ℝ} (i j) (h:∀p q,0<WW p q→HV (f p q) (v p q)) : HV (fun x=>∑p∈range n,∑q∈range n,C i p*C j q*S p q*f p q x) (∑p∈range n,∑q∈range n,C i p*C j q*S p q*v p q) := .sum _ fun p a=>.sum _ fun q b=>(h p q (WWp F a b)).mul _
lemma oN : ON fun a=>orb (a.val%7) := by
 intro a b e
 --> a b : Fin 14;  e : sp a = sp b
 --> ⊢ HV (fun x => (fun a => orb (↑a % 7)) a x * (fun a => orb (↑a % 7)) b x) (if a = b then 1 else 0)
 have z:a=b↔a.val%7=b.val%7:=by unfold sp at e;/-> e : ↑a / 7 = ↑b / 7 -/ omega
 have u:a.val%7<7:=by omega
 have v:b.val%7<7:=by omega
 simp only [z]
 --> ⊢ HV (fun x => orb (↑a % 7) x * orb (↑b % 7) x) (if ↑a % 7 = ↑b % 7 then 1 else 0)
 generalize a.val%7=i at *;generalize b.val%7=j at *
 --> i : ℕ;  u : i < 7;  j : ℕ;  v : j < 7;  z : a = b ↔ i = j
 --> ⊢ HV (fun x => orb i x * orb j x) (if i = j then 1 else 0)
 refine (ss F i j fun p q h=>G1 h (vec (XX p q))).cg (by simp only [orb,oo F,mul_one,implies_true]) ?_
 --> ⊢ (if i = j then 1 else 0) = ∑ p ∈ range n, ∑ q ∈ range n, C i p * C j q * S p q * 1
 trans ip (U i) (U j)/(√(UU i)*√(UU j))
 --> ⊢ (if i = j then 1 else 0) = ip (U i) (U j) / (√(UU i) * √(UU j))
 · rcases lt_trichotomy i j with h|h|h
   --> h : i < j
   · rw [ips,orth F j v i h];/-> ⊢ (if i = j then 1 else 0) = 0 / (√(UU i) * √(UU j)) -/ simp [h.ne]
   --> h : i = j
   · rw [if_pos h,h,mul_self_sqrt (F.2.1 j v).le];/-> ⊢ 1 = ip (U j) (U j) / UU j -/ exact (div_self (F.2.1 j v).ne').symm
   --> h : j < i
   · rw [orth F i u j h];simp [h.ne']
 --> ⊢ ip (U i) (U j) / (√(UU i) * √(UU j)) = ∑ p ∈ range n, ∑ q ∈ range n, C i p * C j q * S p q * 1
 · simp only [ip,sum_div,C];sc p;sc q;/-> p : ℕ;  x✝¹ : p ∈ range n;  q : ℕ;  x✝ : q ∈ range n  ⊢ U i p * U j q * S p q / (√(UU i) * √(UU j)) = U i p / √(UU i) * (U j q / √(UU j)) * S p q * 1 -/ ring
lemma upp {L} (l:∀u,M.IsState u→L≤M.energy u) : L≤upper := by
 let f (a:Fin 14):=orb (a.val%7)
 let ψ:=Sl fun _=>f
 have o:ON f:=oN F
 have N:HV (fun x=>ψ x^2) PG.card:=by
  refine (sl1 (fun _=>f) 0 (fun _ _=>o) (fun _=>1) (v:=fun a b=>∫x,f a x*f b x) fun a b=>⟨?_,by simp⟩).cg (by simp [ψ]) (by simp [(o _ _ rfl).2])
  --> a b : Fin 14  ⊢ Integrable (fun x => f a x * f b x * 1) volume
  simpa only [f,orb,oo F,mul_one] using (ss F (a.val%7) (b.val%7) fun p q h=>G1 h (vec (XX p q))).1
 have A (i c):HV (fun x:Cf=>1/‖x i-RR c‖*ψ x^2) (∑s∈PG,att ((s i).val%7) c):=
  (sl1 (fun _=>f) i (fun _ _=>o) (fun x=>1/‖x-RR c‖) fun a b=>(ss F (a.val%7) (b.val%7) fun p q h=>C1 h (vec (XX p q)) (RR c)).cg (fun x=>by simp only [f,orb,oo F];simp only [sum_mul,mul_assoc]) rfl).cg (fun _=>rfl) (by simp only [att,K,RR,vsq])
 have T (i k):HV (fun x=>dd ψ i k x^2) (∑s∈PG,kin ((s i).val%7) k.val):=by
  refine (sl1 (fun j a y=>if j=i then fderiv ℝ (f a) y (ek k) else f a y) i (fun j e=>by simpa [e] using o) (fun _=>1) fun a b=>(ss F (a.val%7) (b.val%7) fun p q h=>(G2 h (vec (XX p q)) k (X p k) (X q k)).mul (4/(W p*W q))).cg (fun x=>?_) rfl).cg (fun x=>?_) ?_
  --> a b : Fin 14;  x : Space
  --> ⊢ ((if i = i then (fderiv ℝ (f a) x) (ek k) else f a x) * if i = i then (fderiv ℝ (f b) x) (ek k) else f b x) * 1 = ∑ p ∈ range n, ∑ q ∈ range n, C (↑a % 7) p * C (↑b % 7) q * S p q * (4 / (W p * W q) * (G (WW p q) x (vec (XX p q)) * ((x.ofLp k - X p ↑k) * (x.ofLp k - X q ↑k))))
  · simp only [if_true,f,od,mul_one];rw [oo F];sc p;sc q;/-> p : ℕ;  x✝¹ : p ∈ range n;  q : ℕ;  x✝ : q ∈ range n  ⊢ C (↑a % 7) p * (-2 / W p * (x.ofLp k - X p ↑k)) * (C (↑b % 7) q * (-2 / W q * (x.ofLp k - X q ↑k))) * S p q * G (WW p q) x (vec (XX p q)) = … -/ ring
  --> x : Cf
  --> ⊢ dd ψ i k x ^ 2 = 1 * Sl (fun j a y => if j = i then (fderiv ℝ (f a) y) (ek k) else f a y) x ^ 2
  · rw [one_mul,slD fun a=>(os _).differentiable (by simp)]
  --> ⊢ ∑ s ∈ PG, kin (↑(s i) % 7) ↑k = ∑ s ∈ PG, ∑ p ∈ range n, ∑ q ∈ range n, C (↑(s i) % 7) p * C (↑(s i) % 7) q * S p q * (4 / (W p * W q) * (WW p q / 2 + ((vec (XX p q)).ofLp k - X p ↑k) * ((vec (XX p q)).ofLp k - X q ↑k)))
  · sc s;sc p;sc q;simp only [vec];/-> s : Pm;  x✝² : s ∈ PG;  p : ℕ;  x✝¹ : p ∈ range n;  q : ℕ;  x✝ : q ∈ range n  ⊢ C (↑(s i) % 7) p * C (↑(s i) % 7) q * (4 / (W p * W q) * S p q * (WW p q / 2 + (XX p q ↑k - X p ↑k) * (XX p q ↑k - X q ↑k))) = … * (4 / (W p * W q) * (WW p q / 2 + (XX p q ↑k - X p ↑k) * (XX p q ↑k - X q ↑k))) -/ ring
 have J:=sl2 o (v:=fun a b c d=>two (a.val%7) (b.val%7) (c.val%7) (d.val%7)) fun a b c d=>(ss F (a.val%7) (b.val%7) fun p q h=>ss F (c.val%7) (d.val%7) fun r s i=>C2 h i (vec (XX p q)) (vec (XX r s))).cg (fun x=>by simp only [f,orb,oo F];simp only [sum_mul];simp only [mul_sum];sc p;sc q;sc r;sc s;ring) (by simp only [two,inn,eri,K,vsq])
 --> J : ∀ (i j : Fin 14), HV (fun x => 1 / ‖x i - x j‖ * Sl (fun x => f) x ^ 2) (∑ s ∈ PG, (two (↑(s i) % 7) (↑(s i) % 7) (↑(s j) % 7) (↑(s j) % 7) - if sp (s i) = sp (s j) then two (↑(s i) % 7) (↑(s j) % 7) (↑(s j) % 7) (↑(s i) % 7) else 0))
 have V:=((((Has.sum univ fun i _=>Has.sum univ fun j _=>J i j).div 2).sub (Has.sum univ fun i _=>Has.sum (range 7) fun a _=>(A i a).mul (Z a))).add (N.mul nr)).cg (h:=fun x=>M.potential x*ψ x^2) (fun x=>by simp only [Veq,add_mul,sub_mul,div_mul_eq_mul_div _ (2:ℝ),sum_mul,mul_assoc,ψ]) rfl
 --> V : HV (fun x => M.potential x * ψ x ^ 2) ((∑ i, ∑ i_1, ∑ s ∈ PG, (two (↑(s i) % 7) (↑(s i) % 7) (↑(s i_1) % 7) (↑(s i_1) % 7) - if sp (s i) = sp (s i_1) then two (↑(s i) % 7) (↑(s i_1) % 7) (↑(s i_1) % 7) (↑(s i) % 7) else 0)) / 2 - ∑ i, ∑ i_1 ∈ range 7, Z i_1 * ∑ s ∈ PG, att (↑(s i) % 7) i_1 + nr * ↑(#PG))
 have p:(0:ℝ)<PG.card:=Nat.cast_pos.2 (card_pos.2 ⟨1,mPG.2 fun _=>rfl⟩)
 have z:=cut (f:=ψ) (by unfold ψ Sl f;fun_prop) (slP f) N p (fun i k=>(T i k).1) V.1 l
 --> z : L * ↑(#PG) ≤ M.energy ψ
 rw [Eeq,((Has.sum univ fun i _=>Has.sum univ fun k _=>(T i k).div 2).add V).2] at z
 --> z : L * ↑(#PG) ≤ ∑ i, ∑ i_1, (∑ s ∈ PG, kin (↑(s i) % 7) ↑i_1) / 2 + ((∑ i, ∑ i_1, ∑ s ∈ PG, (two (↑(s i) % 7) (↑(s i) % 7) (↑(s i_1) % 7) (↑(s i_1) % 7) - if sp (s i) = sp (s i_1) then two (↑(s i) % 7) (↑(s i_1) % 7) (↑(s i_1) % 7) (↑(s i) % 7) else 0)) / 2 - ∑ i, ∑ i_1 ∈ range 7, Z i_1 * ∑ s ∈ PG, att (↑(s i) % 7) i_1 + nr * ↑(#PG))
 refine le_of_mul_le_mul_right (z.trans_eq ?_) p
 --> ⊢ ∑ i, ∑ i_1, (∑ s ∈ PG, kin (↑(s i) % 7) ↑i_1) / 2 + ((∑ i, ∑ i_1, ∑ s ∈ PG, (two (↑(s i) % 7) (↑(s i) % 7) (↑(s i_1) % 7) (↑(s i_1) % 7) - if sp (s i) = sp (s i_1) then two (↑(s i) % 7) (↑(s i_1) % 7) (↑(s i_1) % 7) (↑(s i) % 7) else 0)) / 2 - ∑ i, ∑ i_1 ∈ range 7, Z i_1 * ∑ s ∈ PG, att (↑(s i) % 7) i_1 + nr * ↑(#PG)) = upper * ↑(#PG)
 have c (x:ℝ):x*PG.card=∑s∈PG,x:=by simp [mul_comm]
 simp only [c,sum_div,mul_sum,sum_comm (t:=PG)]
 --> ⊢ ∑ y ∈ PG, ∑ x, ∑ x_1, kin (↑(y x) % 7) ↑x_1 / 2 + (∑ x ∈ PG, ∑ x_1, ∑ i, (two (↑(x x_1) % 7) (↑(x x_1) % 7) (↑(x i) % 7) (↑(x i) % 7) - if sp (x x_1) = sp (x i) then two (↑(x x_1) % 7) (↑(x i) % 7) (↑(x i) % 7) (↑(x x_1) % 7) else 0) / 2 - ∑ y ∈ PG, ∑ x, ∑ x_1 ∈ range 7, Z x_1 * att (↑(y x) % 7) x_1 + ∑ s ∈ PG, nr) = ∑ s ∈ PG, upper
 rw [←sum_sub_distrib,←sum_add_distrib,←sum_add_distrib];sc s
 --> s : Pm;  x✝ : s ∈ PG
 --> ⊢ ∑ x, ∑ x_1, kin (↑(s x) % 7) ↑x_1 / 2 + (∑ x, ∑ i, (two (↑(s x) % 7) (↑(s x) % 7) (↑(s i) % 7) (↑(s i) % 7) - if sp (s x) = sp (s i) then two (↑(s x) % 7) (↑(s i) % 7) (↑(s i) % 7) (↑(s x) % 7) else 0) / 2 - ∑ x, ∑ x_1 ∈ range 7, Z x_1 * att (↑(s x) % 7) x_1 + nr) = upper
 have r (h:ℕ→ℝ):∑i∈range 14,h i=∑i,h (s i).val:=by rw [sum_range,←Equiv.sum_comp s]
 simp only [upper,r,sum_range (n:=3),sp,←sum_div,sum_sub_distrib];ring!
end
lemma Z0 (a) : 0≤Z a := Nat.cast_nonneg _
lemma Q0 (a) {r} (h:0≤r) : 0≤Q a r := by unfold Q;/-> ⊢ 0 ≤ ∑ k ∈ range 10, |B a k| * r ^ k -/ positivity
lemma P0 (a) {r} (h:0≤r) : 0≤dP a r := by unfold dP;/-> ⊢ 0 ≤ ∑ k ∈ range 10, |B a k| * (↑k + 1) * r ^ k -/ positivity
lemma g0 (a) {r} (h:0≤r) : 0≤g a r := by unfold g Z Q;/-> ⊢ 0 ≤ ↑(if a = 0 then 5 else if a = 4 then 4 else 1) / (1 + r * ∑ k ∈ range 10, |B a k| * r ^ k) -/ positivity
lemma gm (a) {l r} (h:0≤l) (e:l≤r) : g a r≤g a l := by have:=h.trans e;unfold g Z Q;/-> this : 0 ≤ r  ⊢ ↑(if a = 0 then 5 else if a = 4 then 4 else 1) / (1 + r * ∑ k ∈ range 10, |B a k| * r ^ k) ≤ ↑(if a = 0 then 5 else if a = 4 then 4 else 1) / (1 + l * ∑ k ∈ range 10, |B a k| * l ^ k) -/ gcongr
lemma lm (a) {l r u} (h:0≤l) (e:l≤r) (f:r≤u) : loss a r r≤loss a l u := by
 have t:=h.trans e;have:=t.trans f;unfold loss g dP Q Z;/-> t : 0 ≤ r;  this : 0 ≤ u  ⊢ (long) -/ gcongr
lemma wip (F:Facts) {a k} (h:a∈range 7) (e:k∈range 8) : 0<wi a k := F.2.2.2.2.1 a (mem_range.1 h) k (mem_range.1 e)
lemma pm (F:Facts) {a r u} (h:a∈range 7) (p:0≤r) (e:r≤u) : pot a u≤pot a r := by
 refine sum_le_sum fun k m=>?_
 --> k : ℕ;  m : k ∈ range 8
 --> ⊢ |ch a k| * ker (sm + wi a k) (u ^ 2) ≤ |ch a k| * ker (sm + wi a k) (r ^ 2)
 have:=add_pos F.2.2.2.1 (wip F h m)
 --> this : 0 < sm + wi a k
 unfold ker;gcongr _*(_*?_)
 --> ⊢ boys 0 (u ^ 2 / (sm + wi a k)) ≤ boys 0 (r ^ 2 / (sm + wi a k))
 refine intervalIntegral.integral_mono zero_le_one (Continuous.intervalIntegrable (by fun_prop) _ _) (Continuous.intervalIntegrable (by fun_prop) _ _) fun t=>?_
 --> t : ℝ
 --> ⊢ t ^ (2 * 0) * rexp (-(u ^ 2 / (sm + wi a k)) * t ^ 2) ≤ t ^ (2 * 0) * rexp (-(r ^ 2 / (sm + wi a k)) * t ^ 2)
 simp only [mul_zero,pow_zero,one_mul];/-> ⊢ rexp (-(u ^ 2 / (sm + wi a k)) * t ^ 2) ≤ rexp (-(r ^ 2 / (sm + wi a k)) * t ^ 2) -/ gcongr
lemma rb (a r:ℝ) : r*boys 0 (r^2/a)=∫t in 0..r,exp (-t^2/a) := by
 have:=intervalIntegral.smul_integral_comp_mul_left (a:=0) (b:=1) (fun t=>exp (-t^2/a)) r
 --> this : r • ∫ (x : ℝ) in 0..1, rexp (-(r * x) ^ 2 / a) = ∫ (x : ℝ) in r * 0..r * 1, rexp (-x ^ 2 / a)
 simp only [mul_zero,mul_one,smul_eq_mul] at this
 --> this : r * ∫ (x : ℝ) in 0..1, rexp (-(r * x) ^ 2 / a) = ∫ (x : ℝ) in 0..r, rexp (-x ^ 2 / a)
 rw [←this,boys];congr 2;ext t;simp;/-> t : ℝ  ⊢ -(r ^ 2 / a * t ^ 2) = -(r * t) ^ 2 / a -/ ring
lemma tailb (a) {r:ℝ} (h:7≤r) : -(max 0 (Z a+5*g a 7-7*pot a 7)/7)≤pot a r-loss a r r+g a r^2/2 := by
 have p:0≤r:=by linarith
 have A:7*pot a 7≤r*pot a r:=by
  simp only [pot,mul_sum,ker,mul_left_comm (7:ℝ),mul_left_comm r,rb]
  --> ⊢ ∑ x ∈ range 8, |ch a x| * (2 / √π / √(sm + wi a x) * ∫ (t : ℝ) in 0..7, rexp (-t ^ 2 / (sm + wi a x))) ≤ ∑ x ∈ range 8, |ch a x| * (2 / √π / √(sm + wi a x) * ∫ (t : ℝ) in 0..r, rexp (-t ^ 2 / (sm + wi a x)))
  gcongr ∑k∈_,_*(_*?_)
  --> k : ℕ;  a✝ : k ∈ range 8
  --> ⊢ ∫ (t : ℝ) in 0..7, rexp (-t ^ 2 / (sm + wi a k)) ≤ ∫ (t : ℝ) in 0..r, rexp (-t ^ 2 / (sm + wi a k))
  exact intervalIntegral.integral_mono_interval le_rfl (by norm_num) h (.of_forall fun _=>(exp_pos _).le) (Continuous.intervalIntegrable (by fun_prop) _ _)
 have q:=Q0 a p
 --> q : 0 ≤ Q a r
 have B:r*(dP a r/(1+r*Q a r))+r*g a r≤10+r*g a r:=by
  have:dP a r≤10*Q a r:=by
   rw [Q,mul_sum];refine sum_le_sum fun k m=>?_
   --> k : ℕ;  m : k ∈ range 10  ⊢ |B a k| * (↑k + 1) * r ^ k ≤ 10 * (|B a k| * r ^ k)
   have:(k:ℝ)+1≤10:=by exact_mod_cast mem_range.1 m
   nlinarith [show 0≤|B a k| *r^k by positivity]
  gcongr;rw [←mul_div_assoc,div_le_iff₀ (by positivity)];/-> ⊢ r * dP a r ≤ 10 * (1 + r * Q a r) -/ nlinarith
 have C:g a r*(1+r*Q a r)=Z a:=div_mul_cancel₀ _ (by positivity)
 have:=gm a (by norm_num) h;have z:=g0 a p
 --> this : g a r ≤ g a 7;  z : 0 ≤ g a r
 have:=mul_le_mul_of_nonneg_left B z
 --> this : g a r * (r * (dP a r / (1 + r * Q a r)) + r * g a r) ≤ g a r * (10 + r * g a r)
 have:=mul_le_mul_of_nonneg_left h (le_max_left 0 (Z a+5*g a 7-7*pot a 7));have:=le_max_right 0 (Z a+5*g a 7-7*pot a 7)
 --> this✝ : max 0 (Z a + 5 * g a 7 - 7 * pot a 7) * 7 ≤ max 0 (Z a + 5 * g a 7 - 7 * pot a 7) * r
 --> this : Z a + 5 * g a 7 - 7 * pot a 7 ≤ max 0 (Z a + 5 * g a 7 - 7 * pot a 7)
 apply le_of_mul_le_mul_left _ (show 0<r by linarith)
 --> ⊢ r * -(max 0 (Z a + 5 * g a 7 - 7 * pot a 7) / 7) ≤ r * (pot a r - loss a r r + g a r ^ 2 / 2)
 unfold loss;/-> ⊢ … ≤ r * (pot a r - g a r * (dP a r / (1 + r * Q a r) / 2 + Q a r + g a r / 2) + g a r ^ 2 / 2) -/ linarith
lemma mnb (F:Facts) {a r} (h:a∈range 7) (j c:ℕ) (l:(j:ℝ)/1000≤r) (u:r≤((j:ℝ)+c+1)/1000) : mn a j c≤pot a r-loss a r r := by
 have f (j:ℕ) (l:(j:ℝ)/1000≤r) (u:r≤((j:ℝ)+1)/1000):fine a j≤pot a r-loss a r r:=sub_le_sub (pm F h (le_trans (by positivity) l) u) (lm a (by positivity) l u)
 induction c with
 --> u : r ≤ (↑j + ↑0 + 1) / 1000  ⊢ mn a j 0 ≤ pot a r - loss a r r
 | zero=>rw [mn];/-> ⊢ (if 0 = 0 then fine a j else min (mn a j (0 - 1)) (fine a (j + 0))) ≤ pot a r - loss a r r -/ exact f j l (by simpa using u)
 | succ c ih=>
  --> ih : r ≤ (↑j + ↑c + 1) / 1000 → mn a j c ≤ pot a r - loss a r r;  u : r ≤ (↑j + ↑(c + 1) + 1) / 1000
  --> ⊢ mn a j (c + 1) ≤ pot a r - loss a r r
  rw [mn,if_neg (by omega)]
  --> ⊢ min (mn a j (c + 1 - 1)) (fine a (j + (c + 1))) ≤ pot a r - loss a r r
  rcases le_total r (((j:ℝ)+c+1)/1000) with e|e
  --> e : r ≤ (↑j + ↑c + 1) / 1000
  · exact min_le_of_left_le (ih e)
  --> e : (↑j + ↑c + 1) / 1000 ≤ r
  · exact min_le_of_right_le (f _ (by push_cast;linarith) (by push_cast at *;/-> u : r ≤ (↑j + (↑c + 1) + 1) / 1000  ⊢ r ≤ (↑j + (↑c + 1) + 1) / 1000 -/ linarith))
def cr (u:ℕ→ℝ):=(∑a∈range 7,u a)^2-∑a∈range 7,u a^2
lemma cre (u) : cr u=∑a∈range 7,∑b∈(range 7).erase a,u a*u b := by
 rw [cr,sq,sum_mul_sum,←sum_sub_distrib];/-> ⊢ ∑ x ∈ range 7, (∑ j ∈ range 7, u x * u j - u x ^ 2) = ∑ a ∈ range 7, ∑ b ∈ (range 7).erase a, u a * u b -/ exact sum_congr rfl fun a h=>by rw [sum_erase_eq_sub h,sq]
lemma crm {l r:ℕ→ℝ} (p:∀a,0≤l a) (h:∀a∈range 7,l a≤r a) : cr (fun a=>g a (r a))≤cr fun a=>g a (l a) := by
 rw [cre,cre];/-> ⊢ ∑ a ∈ range 7, ∑ b ∈ (range 7).erase a, g a (r a) * g b (r b) ≤ ∑ a ∈ range 7, ∑ b ∈ (range 7).erase a, g a (l a) * g b (l b) -/ exact sum_le_sum fun a u=>sum_le_sum fun b v=>mul_le_mul (gm a (p a) (h a u)) (gm b (p b) (h b (mem_of_mem_erase v))) (g0 b ((p b).trans (h b (mem_of_mem_erase v)))) (g0 a (p a))
lemma dse (i c) : (ds i c:ℝ)=(30*i+15-c)^2 := by
 unfold ds;/-> ⊢ ↑((30 * i + 15 - c + (c - (30 * i + 15))) ^ 2) = (30 * ↑i + 15 - ↑c) ^ 2 -/ rcases le_total (30*i+15) c with h|h <;> rw [Nat.sub_eq_zero_of_le h] <;> push_cast [h] <;> ring
lemma grid (F:Facts) (x:Space) (r:ℕ→ℝ) (l:∀a,‖x-RR a‖≤r a) (u:∀a,r a≤‖x-RR a‖+1/1000) : lev≤(∑a∈range 7,(pot a (r a)-loss a (r a) (r a)))-cr (fun a=>g a (r a))/2 := by
 obtain ⟨f1,f2,f3,_⟩:=F.2.2.2.2.2.2
 --> f1 : lev ≤ -∑ a ∈ range 7, max 0 (Z a + 5 * g a 7 - 7 * pot a 7) / 7 - (∑ a ∈ range 7, g a 7) ^ 2 / 2
 --> f2 : ∀ m < 700000, (idx m = 0 ∨ (idx m + 27) ^ 2 ≤ 900 * m) ∧ 27 ≤ idx m + cnt m ∧ 900 * (m + 1) ≤ (idx m + cnt m - 27) ^ 2
 --> f3 : ∀ i < 800, ∀ j < 800, ∀ k < 800, (∀ a < 7, mm a i j k < 700000) ∧ lev ≤ ∑ a ∈ range 7, EE a (mm a i j k) - (∑ a ∈ range 7, GG a (mm a i j k)) ^ 2 / 2
 --> right✝ : True
 by_cases h:∀k,|x k|<12
 --> h : ∀ (k : Fin 3), |x.ofLp k| < 12
 · have e (k):∃i:ℕ,i<800∧(x k-((30*i+15)/1000-12))^2≤(15/1000)^2:=by
    have b:=abs_lt.1 (h k)
    --> b : -12 < x.ofLp k ∧ x.ofLp k < 12
    have p:0≤(x k+12)*100/3:=by linarith
    exact ⟨⌊(x k+12)*100/3⌋₊,(Nat.floor_lt p).2 (by push_cast;linarith),sq_le_sq' (by linarith [Nat.floor_le p]) (by linarith [Nat.lt_floor_add_one ((x k+12)*100/3)])⟩
   choose i ib ic using e
   --> i : Fin 3 → ℕ;  ib : ∀ (k : Fin 3), i k < 800
   --> ic : ∀ (k : Fin 3), (x.ofLp k - ((30 * ↑(i k) + 15) / 1000 - 12)) ^ 2 ≤ (15 / 1000) ^ 2
   let y:Space:=WithLp.toLp 2 fun k=>(30*(i k:ℝ)+15)/1000-12
   have d:‖x-y‖≤27/1000:=le_of_sq_le_sq (by rw [nsq,Fin.sum_univ_three];simp only [y];linarith [ic 0,ic 1,ic 2]) (by norm_num)
   obtain ⟨m1,m2⟩:=f3 _ (ib 0) _ (ib 1) _ (ib 2)
   --> m1 : ∀ a < 7, mm a (i 0) (i 1) (i 2) < 700000
   --> m2 : lev ≤ ∑ a ∈ range 7, EE a (mm a (i 0) (i 1) (i 2)) - (∑ a ∈ range 7, GG a (mm a (i 0) (i 1) (i 2))) ^ 2 / 2
   let m (a):=mm a (i 0) (i 1) (i 2)
   have w (a) (ha:a∈range 7):(idx (m a):ℝ)/1000≤r a∧r a≤((idx (m a):ℝ)+cnt (m a)+1)/1000:=by
    obtain ⟨A,B,C⟩:=f2 (m a) (m1 a (mem_range.1 ha))
    --> A : idx (m a) = 0 ∨ (idx (m a) + 27) ^ 2 ≤ 900 * m a;  B : 27 ≤ idx (m a) + cnt (m a)
    --> C : 900 * (m a + 1) ≤ (idx (m a) + cnt (m a) - 27) ^ 2
    obtain ⟨s,s1,s2⟩:∃s:ℕ,m a=s/900∧(s:ℝ)=(1000*‖y-RR a‖)^2:=⟨_,rfl,by rw [mul_pow,nsq];simp [dse,Fin.sum_univ_three,y,RR,vec,R];/-> ⊢ (30 * ↑(i 0) + 15 - ↑(I a 0)) ^ 2 + (30 * ↑(i 1) + 15 - ↑(I a 1)) ^ 2 + (30 * ↑(i 2) + 15 - ↑(I a 2)) ^ 2 = 1000 ^ 2 * (((30 * ↑(i 0) + 15) / 1000 - ↑(I a 0) / 1000) ^ 2 + ((30 * ↑(i 1) + 15) / 1000 - ↑(I a 1) / 1000) ^ 2 + ((30 * ↑(i 2) + 15) / 1000 - ↑(I a 2) / 1000) ^ 2) -/ ring⟩
    have t:=abs_norm_sub_norm_le (x-RR a) (y-RR a)
    --> t : |‖x - RR a‖ - ‖y - RR a‖| ≤ ‖x - RR a - (y - RR a)‖
    rw [sub_sub_sub_cancel_right,abs_le] at t
    --> t : -‖x - y‖ ≤ ‖x - RR a‖ - ‖y - RR a‖ ∧ ‖x - RR a‖ - ‖y - RR a‖ ≤ ‖x - y‖
    have:=l a;have:=u a
    --> this✝ : ‖x - RR a‖ ≤ r a;  this : r a ≤ ‖x - RR a‖ + 1 / 1000
    constructor
    --> ⊢ ↑(idx (m a)) / 1000 ≤ r a
    · rcases A with A|A
      --> A : idx (m a) = 0
      · simpa [A] using (norm_nonneg _).trans (l a)
      --> A : (idx (m a) + 27) ^ 2 ≤ 900 * m a
      have:(idx (m a):ℝ)+27≤1000*‖y-RR a‖:=le_of_sq_le_sq (by rw [←s2];exact_mod_cast A.trans (by omega)) (by positivity)
      linarith
    --> ⊢ r a ≤ (↑(idx (m a)) + ↑(cnt (m a)) + 1) / 1000
    · have:1000*‖y-RR a‖≤(idx (m a)+cnt (m a)-27:ℕ):=le_of_sq_le_sq (by rw [←s2,←Nat.cast_pow,Nat.cast_le];exact le_trans (by omega) C) (by positivity)
      push_cast [B] at this;/-> this : 1000 * ‖y - RR a‖ ≤ ↑(idx (m a)) + ↑(cnt (m a)) - 27 -/ linarith
   have A:=sum_le_sum fun a h=>mnb F h _ _ (w a h).1 (w a h).2
   --> A : ∑ i ∈ range 7, mn i (idx (m i)) (cnt (m i)) ≤ ∑ i ∈ range 7, (pot i (r i) - loss i (r i) (r i))
   have B:=crm (fun a=>by positivity) fun a h=>(w a h).1
   --> B : (cr fun a => g a (r a)) ≤ cr fun a => g a (↑(idx (m a)) / 1000)
   simp only [EE,GG,sum_add_distrib,←sum_div] at m2
   --> m2 : lev ≤ ∑ x ∈ range 7, mn x (idx (mm x (i 0) (i 1) (i 2))) (cnt (mm x (i 0) (i 1) (i 2))) + (∑ i_1 ∈ range 7, g i_1 (↑(idx (mm i_1 (i 0) (i 1) (i 2))) / 1000) ^ 2) / 2 - (∑ a ∈ range 7, g a (↑(idx (mm a (i 0) (i 1) (i 2))) / 1000)) ^ 2 / 2
   simp only [cr,m] at A B ⊢;/-> A : ∑ x ∈ range 7, mn x (idx (mm x (i 0) (i 1) (i 2))) (cnt (mm x (i 0) (i 1) (i 2))) ≤ …;  B : (∑ x ∈ range 7, g x (r x)) ^ 2 - ∑ x ∈ range 7, g x (r x) ^ 2 ≤ (∑ x ∈ range 7, g x (↑(idx (mm x (i 0) (i 1) (i 2))) / 1000)) ^ 2 - ∑ x ∈ range 7, g x (↑(idx (mm x (i 0) (i 1) (i 2))) / 1000) ^ 2  ⊢ lev ≤ … - ((∑ x ∈ range 7, g x (r x)) ^ 2 - ∑ x ∈ range 7, g x (r x) ^ 2) / 2 -/ linarith
 --> h : ¬∀ (k : Fin 3), |x.ofLp k| < 12
 · push Not at h
   --> h : ∃ k, 12 ≤ |x.ofLp k|
   obtain ⟨k,h⟩:=h
   --> k : Fin 3;  h : 12 ≤ |x.ofLp k|
   have w (a):7≤r a:=by
    have A:|R a k|≤5:=by unfold R I;/-> ⊢ |↑(if ↑k = 0 then if a = 1 then 13880 else if a = 6 then 10120 else 12000 else if ↑k = 1 then if a = 2 then 13883 else if a = 3 then 10117 else 12000 else if a = 0 then 13522 else if a = 4 then 9927 else if a = 5 then 7494 else if a = 2 ∨ a = 3 then 14697 else 11896) / 1000 - 12| ≤ 5 -/ split_ifs <;> norm_num [abs_le]
    have B:|x k-R a k|≤‖x-RR a‖:=PiLp.norm_apply_le (x-RR a) k
    linarith [l a,abs_sub_abs_le_abs_sub (x k) (R a k)]
   have A:=sum_le_sum (s:=range 7) fun a _=>tailb a (w a)
   --> A : ∑ i ∈ range 7, -(max 0 (Z i + 5 * g i 7 - 7 * pot i 7) / 7) ≤ ∑ i ∈ range 7, (pot i (r i) - loss i (r i) (r i) + g i (r i) ^ 2 / 2)
   have B:=pow_le_pow_left₀ (sum_nonneg fun a _=>g0 a ((norm_nonneg _).trans (l a))) (sum_le_sum (s:=range 7) fun a _=>gm a (by norm_num) (w a)) 2
   --> B : (∑ i ∈ range 7, g i (r i)) ^ 2 ≤ (∑ i ∈ range 7, g i 7) ^ 2
   rw [sum_neg_distrib,sum_add_distrib,←sum_div _ _ (2:ℝ)] at A
   --> A : -∑ x ∈ range 7, max 0 (Z x + 5 * g x 7 - 7 * pot x 7) / 7 ≤ ∑ x ∈ range 7, (pot x (r x) - loss x (r x) (r x)) + (∑ i ∈ range 7, g i (r i) ^ 2) / 2
   unfold cr;push_cast at f1;/-> ⊢ lev ≤ … - ((∑ a ∈ range 7, (fun a => g a (r a)) a) ^ 2 - ∑ a ∈ range 7, (fun a => g a (r a)) a ^ 2) / 2 -/ linarith
lemma ons (F:Facts) (x:Cf) (h:∀i j,i≠j→x i≠x j) : shift+∑i,∑a∈range 7,pot a ‖x i-RR a‖≤(∑i,∑j,1/‖x i-x j‖)/2+nr := by
 have s:=F.2.2.2.1
 --> s : 0 < sm
 have A:=Kpsd ((univ:Finset (Fin 14)).disjSum (range 7×ˢrange 8)) (Sum.elim (fun _=> -1) fun p=>|ch p.1 p.2|) (Sum.elim (fun _=>sm) fun p=>wi p.1 p.2) (Sum.elim x fun p=>RR p.1) (by
  --> ⊢ ∀ i ∈ univ.disjSum (range 7 ×ˢ range 8), 0 < Sum.elim (fun x => sm) (fun p => wi p.1 p.2) i
  rintro (i|p) m
  --> i : Fin 14;  m : Sum.inl i ∈ univ.disjSum (range 7 ×ˢ range 8)
  --> ⊢ 0 < Sum.elim (fun x => sm) (fun p => wi p.1 p.2) (Sum.inl i)
  · exact s
  --> p : ℕ × ℕ;  m : Sum.inr p ∈ univ.disjSum (range 7 ×ˢ range 8)
  --> ⊢ 0 < Sum.elim (fun x => sm) (fun p => wi p.1 p.2) (Sum.inr p)
  · rw [inr_mem_disjSum,mem_product] at m;/-> m : p.1 ∈ range 7 ∧ p.2 ∈ range 8 -/ exact wip F m.1 m.2)
 --> A : 0 ≤ ∑ i ∈ univ.disjSum (range 7 ×ˢ range 8), ∑ j ∈ univ.disjSum (range 7 ×ˢ range 8), Sum.elim (fun x => -1) (fun p => |ch p.1 p.2|) i * Sum.elim (fun x => -1) (fun p => |ch p.1 p.2|) j * K (Sum.elim (fun x => sm) (fun p => wi p.1 p.2) i + Sum.elim (fun x => sm) (fun p => wi p.1 p.2) j) (Sum.elim x (fun p => RR p.1) i) (Sum.elim x (fun p => RR p.1) j)
 simp only [sum_disjSum,Sum.elim_inl,Sum.elim_inr,sum_add_distrib] at A
 --> A : 0 ≤ ∑ x_1, ∑ x_2, -1 * -1 * K (sm + sm) (x x_1) (x x_2) + ∑ x_1 ∈ range 7 ×ˢ range 8, ∑ x_2, |ch x_1.1 x_1.2| * -1 * K (wi x_1.1 x_1.2 + sm) (RR x_1.1) (x x_2) + (∑ x_1, ∑ x_2 ∈ range 7 ×ˢ range 8, -1 * |ch x_2.1 x_2.2| * K (sm + wi x_2.1 x_2.2) (x x_1) (RR x_2.1) + ∑ x ∈ range 7 ×ˢ range 8, ∑ x_1 ∈ range 7 ×ˢ range 8, |ch x.1 x.2| * |ch x_1.1 x_1.2| * K (wi x.1 x.2 + wi x_1.1 x_1.2) (RR x.1) (RR x_1.1))
 rw [sum_comm (s:=range 7×ˢrange 8) (t:=univ)] at A
 --> A : 0 ≤ … + ∑ y, ∑ x_1 ∈ range 7 ×ˢ range 8, |ch x_1.1 x_1.2| * -1 * K (wi x_1.1 x_1.2 + sm) (RR x_1.1) (x y) + …
 simp only [K,add_comm (wi _ _) sm,norm_sub_rev (RR _) (x _),sum_product,neg_mul,mul_neg,one_mul,mul_one,sum_neg_distrib,neg_neg] at A
 --> A : 0 ≤ ∑ x_1, ∑ x_2, ker (sm + sm) (‖x x_1 - x x_2‖ ^ 2) + -∑ x_1, ∑ x_2 ∈ range 7, ∑ x_3 ∈ range 8, |ch x_2 x_3| * ker (sm + wi x_2 x_3) (‖x x_1 - RR x_2‖ ^ 2) + (-∑ x_1, ∑ x_2 ∈ range 7, ∑ x_3 ∈ range 8, |ch x_2 x_3| * ker (sm + wi x_2 x_3) (‖x x_1 - RR x_2‖ ^ 2) + ∑ x ∈ range 7, ∑ x_1 ∈ range 8, ∑ x_2 ∈ range 7, ∑ x_3 ∈ range 8, |ch x x_1| * |ch x_2 x_3| * ker (wi x x_1 + wi x_2 x_3) (‖RR x - RR x_2‖ ^ 2))
 have B (i j):K (sm+sm) (x i) (x j)≤1/‖x i-x j‖+if i=j then ker (sm+sm) 0 else 0:=by
  by_cases e:i=j
  --> e : i = j
  · simp [e,K]
  --> e : ¬i = j
  · simpa [e] using Kle (add_pos s s) (h i j e)
 have C:=sum_le_sum (s:=univ) fun i _=>sum_le_sum (s:=univ) fun j _=>B i j
 --> C : ∑ i, ∑ i_1, K (sm + sm) (x i) (x i_1) ≤ ∑ i, ∑ i_1, (1 / ‖x i - x i_1‖ + if i = i_1 then ker (sm + sm) 0 else 0)
 simp only [K,sum_add_distrib,sum_ite_eq,mem_univ,if_true,sum_const,card_univ,Fintype.card_fin,nsmul_eq_mul,Nat.cast_ofNat] at C
 --> C : ∑ i, ∑ i_1, ker (sm + sm) (‖x i - x i_1‖ ^ 2) ≤ ∑ x_1, ∑ x_2, 1 / ‖x x_1 - x x_2‖ + 14 * ker (sm + sm) 0
 simp only [shift,selfE,pot,RR,vsq] at A ⊢;linarith
def rho (t:ℝ) (a) (x:Space):=√(‖x-RR a‖^2+t^2)
lemma rl (t a x) : ‖x-RR a‖≤rho t a x := le_sqrt_of_sq_le (by nlinarith)
def fl (t a) (k:Fin 3) (x:Space):=g a (rho t a x)/rho t a x*(x k-RR a k)
def FF (t k x):=∑a∈range 7,fl t a k x
section
variable {t:ℝ} (p:0<t)
include p
lemma rp (a x) : 0<rho t a x := by unfold rho;/-> ⊢ 0 < √(‖x - RR a‖ ^ 2 + t ^ 2) -/ positivity
lemma flc (a k) : ContDiff ℝ 1 (fl t a k) := by
 have:ContDiff ℝ 1 (rho t a):=ContDiff.sqrt (by simp only [nsq];fun_prop) fun x=>by positivity
 exact ((contDiff_const.div (by unfold Q;fun_prop) fun x=>by have:=rp p a x;unfold Q;positivity).div this fun x=>(rp p a x).ne').mul (by fun_prop)
lemma fld (a x) : Z a/rho t a x-loss a (rho t a x) (rho t a x)+g a (rho t a x)^2/2≤(∑k,fderiv ℝ (fl t a k) x (ek k))/2 := by
 have r0:=rp p a x;have l:=rl t a x
 --> r0 : 0 < rho t a x;  l : ‖x - RR a‖ ≤ rho t a x
 have R:HasFDerivAt (rho t a) _ x:=(((hasFDerivAt_id x).sub_const (RR a)).norm_sq.add_const (t^2)).sqrt (by positivity)
 --> R : HasFDerivAt (rho t a) ((1 / (2 * √(‖id x - RR a‖ ^ 2 + t ^ 2))) • 2 • (innerSL ℝ) (id x - RR a) ∘SL ContinuousLinearMap.id ℝ Space) x
 have e:√(‖x-RR a‖^2+t^2)=rho t a x:=rfl
 set r:=rho t a x with hr
 --> ⊢ Z a / r - loss a r r + g a r ^ 2 / 2 ≤ (∑ k, (fderiv ℝ (fl t a k) x) (ek k)) / 2
 have:=Q0 a r0.le;have:=P0 a r0.le;have:=g0 a r0.le
 --> this✝¹ : 0 ≤ Q a r;  this✝ : 0 ≤ dP a r;  this : 0 ≤ g a r
 have P:HasDerivAt (fun r=>r*Q a r) (dP a r) r:=by
  simp only [Q,mul_sum,mul_left_comm _ |_|,←pow_succ']
  --> ⊢ HasDerivAt (fun r => ∑ x ∈ range 10, |B a x| * r ^ (x + 1)) (dP a r) r
  exact .fun_sum fun k _=>((hasDerivAt_pow (k+1) r).const_mul _).congr_deriv (by simp;/-> k : ℕ;  x✝ : k ∈ range 10  ⊢ |B a k| * ((↑k + 1) * r ^ k) = |B a k| * (↑k + 1) * r ^ k -/ ring)
 obtain ⟨c,hc⟩:∃c,c=g a r*(dP a r/(1+r*Q a r)+1/r)/r^2:=⟨_,rfl⟩
 have H:HasDerivAt (fun r=>g a r/r) (-c*r) r:=(((hasDerivAt_const r (Z a)).div (P.const_add 1) (by positivity)).div (hasDerivAt_id r) r0.ne').congr_deriv (by simp [hc,g];field_simp;/-> ⊢ Z a * (-(dP a r * r) - (1 + r * Q a r)) = -(Z a * (dP a r * r + (1 + r * Q a r))) -/ ring)
 have d (k):fderiv ℝ (fl t a k) x (ek k)=g a r/r-c*(x k-RR a k)^2:=by
  have z:=(H.comp_hasFDerivAt x R).mul (((EuclideanSpace.proj k:Space→L[ℝ]ℝ).hasFDerivAt (x:=x)).sub_const (RR a k))
  --> z : HasFDerivAt ((fun r => g a r / r) ∘ rho t a * fun x => (EuclideanSpace.proj k) x - (RR a).ofLp k) (((fun r => g a r / r) ∘ rho t a) x • EuclideanSpace.proj k + ((EuclideanSpace.proj k) x - (RR a).ofLp k) • (-c * r) • (1 / (2 * √(‖id x - RR a‖ ^ 2 + t ^ 2))) • 2 • (innerSL ℝ) (id x - RR a) ∘SL ContinuousLinearMap.id ℝ Space) x
  erw [HasFDerivAt.fderiv (f:=fl t a k) z]
  --> ⊢ (((fun r => g a r / r) ∘ rho t a) x • EuclideanSpace.proj k + ((EuclideanSpace.proj k) x - (RR a).ofLp k) • (-c * r) • (1 / (2 * √(‖id x - RR a‖ ^ 2 + t ^ 2))) • 2 • (innerSL ℝ) (id x - RR a) ∘SL ContinuousLinearMap.id ℝ Space) (ek k) = …
  simp [e,←hr,EuclideanSpace.inner_single_right];field_simp;/-> ⊢ g a r + -(r * (x.ofLp k - (RR a).ofLp k) ^ 2 * c) = g a r - r * (x.ofLp k - (RR a).ofLp k) ^ 2 * c -/ ring
 simp only [d,sum_sub_distrib,←mul_sum,←nsq,sum_const,card_univ,Fintype.card_fin,nsmul_eq_mul,Nat.cast_ofNat]
 --> ⊢ Z a / r - loss a r r + g a r ^ 2 / 2 ≤ (3 * (g a r / r) - c * ‖x - RR a‖ ^ 2) / 2
 have c0:0≤c:=by rw [hc];/-> ⊢ 0 ≤ g a r * (dP a r / (1 + r * Q a r) + 1 / r) / r ^ 2 -/ positivity
 calc _=(3*(g a r/r)-c*r^2)/2:=by simp only [hc,loss,g];field_simp;/-> ⊢ Z a * ((1 + r * Q a r) ^ 2 * 2 - r * (dP a r + Q a r * (1 + r * Q a r) * 2 + Z a) + Z a * r) = Z a * ((1 + r * Q a r) * 3 - (r * dP a r + (1 + r * Q a r))) -/ ring
  _≤_:=by gcongr
lemma fl2 (x) : ∑k,FF t k x^2≤(∑a∈range 7,g a (rho t a x))^2 := by
 calc _=‖∑a∈range 7,(g a (rho t a x)/rho t a x)•(x-RR a)‖^2:=by simp [EuclideanSpace.norm_sq_eq,FF,fl]
  _≤_:=by
   gcongr;refine norm_sum_le_of_le _ fun a _=>?_
   --> a : ℕ;  x✝ : a ∈ range 7  ⊢ ‖(g a (rho t a x) / rho t a x) • (x - RR a)‖ ≤ g a (rho t a x)
   have r:=rp p a x;have:=g0 a r.le
   --> r : 0 < rho t a x;  this : 0 ≤ g a (rho t a x)
   rw [norm_smul,norm_of_nonneg (by positivity),div_mul_eq_mul_div,div_le_iff₀ r];gcongr;/-> ⊢ ‖x - RR a‖ ≤ rho t a x -/ exact rl t a x
lemma locE (F:Facts) (u:t≤1/1000) (x) : lev+∑a∈range 7,Z a*(1/rho t a x)≤(∑a∈range 7,pot a ‖x-RR a‖)+∑k,(fderiv ℝ (FF t k) x (ek k)-FF t k x^2)/2 := by
 have A:=grid F x (rho t · x) (rl t · x) fun a=>sqrt_le_iff.2 ⟨by positivity,by nlinarith [norm_nonneg (x-RR a)]⟩
 --> A : lev ≤ ∑ a ∈ range 7, (pot a (rho t a x) - loss a (rho t a x) (rho t a x)) - (cr fun a => g a (rho t a x)) / 2
 have B:=sum_le_sum (s:=range 7) fun a _=>fld p a x
 --> B : ∑ i ∈ range 7, (Z i / rho t i x - loss i (rho t i x) (rho t i x) + g i (rho t i x) ^ 2 / 2) ≤ ∑ i ∈ range 7, (∑ k, (fderiv ℝ (fl t i k) x) (ek k)) / 2
 have C:=sum_le_sum fun a h=>pm F h (norm_nonneg _) (rl t a x)
 --> C : ∑ i ∈ range 7, pot i (rho t i x) ≤ ∑ i ∈ range 7, pot i ‖x - RR i‖
 have D:=fl2 p x
 --> D : ∑ k, FF t k x ^ 2 ≤ (∑ a ∈ range 7, g a (rho t a x)) ^ 2
 have e (k):fderiv ℝ (FF t k) x=∑a∈range 7,fderiv ℝ (fl t a k) x:=fderiv_fun_sum fun a _=>(flc p a k).differentiable (by simp) x
 simp only [e,ContinuousLinearMap.sum_apply,cr,sum_add_distrib,sum_sub_distrib,←sum_div,mul_one_div] at A B ⊢
 --> A : lev ≤ ∑ x_1 ∈ range 7, pot x_1 (rho t x_1 x) - ∑ x_1 ∈ range 7, loss x_1 (rho t x_1 x) (rho t x_1 x) - ((∑ x_1 ∈ range 7, g x_1 (rho t x_1 x)) ^ 2 - ∑ x_1 ∈ range 7, g x_1 (rho t x_1 x) ^ 2) / 2
 --> B : ∑ x_1 ∈ range 7, Z x_1 / rho t x_1 x - ∑ x_1 ∈ range 7, loss x_1 (rho t x_1 x) (rho t x_1 x) + (∑ i ∈ range 7, g i (rho t i x) ^ 2) / 2 ≤ (∑ i ∈ range 7, ∑ k, (fderiv ℝ (fl t i k) x) (ek k)) / 2
 --> ⊢ lev + ∑ x_1 ∈ range 7, Z x_1 / rho t x_1 x ≤ ∑ a ∈ range 7, pot a ‖x - RR a‖ + (∑ x_1, ∑ i ∈ range 7, (fderiv ℝ (fl t i x_1) x) (ek x_1) - ∑ x_1, FF t x_1 x ^ 2) / 2
 rw [sum_comm] at B;/-> B : … ≤ (∑ y, ∑ x_1 ∈ range 7, (fderiv ℝ (fl t x_1 y) x) (ek y)) / 2 -/ linarith
end
lemma ibp {f u:Cf→ℝ} (c:ContDiff ℝ 1 f) (s:HasCompactSupport f) (d:ContDiff ℝ 1 u) (i k) : ∃z:Cf→ℝ,HV z 0∧∀x,(dd u i k x-u x^2)/2*f x^2≤dd f i k x^2/2+z x := by
 let w:=u*(f*f)
 have a:ContDiff ℝ 1 w:=d.mul (c.mul c)
 have b:HasCompactSupport w:=s.mul_left.mul_left
 have j:Integrable (dd w i k):=((a.continuous_fderiv (by simp)).clm_apply continuous_const).integrable_of_hasCompactSupport (b.fderiv_apply ℝ _)
 have e:=integral_mul_fderiv_eq_neg_fderiv_mul_of_integrable (μ:=volume) (f:=fun _:Cf=>(1:ℝ)) (g:=w) (v:=Pi.single i (ek k)) (by simp) (by simpa using j) (by simpa using a.continuous.integrable_of_hasCompactSupport b) (by simp) (fun x _=>a.differentiable (by simp) x)
 --> e : ∫ (x : Cf), 1 * (fderiv ℝ w x) (Pi.single i (ek k)) = -∫ (x : Cf), (fderiv ℝ (fun x => 1) x) (Pi.single i (ek k)) * w x
 refine ⟨fun x=>dd w i k x/2,⟨j.div_const 2,by simpa [integral_div] using e⟩,fun x=>?_⟩
 --> x : Cf  ⊢ (dd u i k x - u x ^ 2) / 2 * f x ^ 2 ≤ dd f i k x ^ 2 / 2 + (fun x => dd w i k x / 2) x
 have C:=(c.differentiable (by simp) x).hasFDerivAt
 --> C : HasFDerivAt f (fderiv ℝ f x) x
 simp [dd,w,((d.differentiable (by simp) x).hasFDerivAt.mul (C.mul C)).fderiv]
 --> ⊢ ((fderiv ℝ u x) (Pi.single i (ek k)) - u x ^ 2) / 2 * f x ^ 2 ≤ (fderiv ℝ f x) (Pi.single i (ek k)) ^ 2 / 2 + (u x * (f x * (fderiv ℝ f x) (Pi.single i (ek k))) + u x * (f x * (fderiv ℝ f x) (Pi.single i (ek k))) + f x * f x * (fderiv ℝ u x) (Pi.single i (ek k))) / 2
 nlinarith [sq_nonneg (fderiv ℝ f x (Pi.single i (ek k))+u x*f x)]
lemma distinct : ∀ᵐ x:Cf,∀i j,i≠j→x i≠x j := by
 simp only [ae_all_iff];intro i j e
 have:=Measure.addHaar_submodule (volume:Measure Cf) (LinearMap.eqLocus (LinearMap.proj i:Cf→ₗ[ℝ]Space) (LinearMap.proj j)) (fun h=>by
  have:=Submodule.eq_top_iff'.1 h (Pi.single i (ek 0));simp [e.symm] at this)
 exact measure_eq_zero_iff_ae_notMem.1 this
open Filter Topology in
lemma low (F:Facts) {f} (h:M.IsState f) : 14*lev+shift≤M.energy f := by
 obtain ⟨c,s,_,N⟩:=h
 --> c : ContDiff ℝ (↑⊤) f;  s : HasCompactSupport f;  left✝ : M.Allowed f
 --> N : ∫ (x : Fin 14 → Space), f x ^ 2 = 1
 have N:=Has.of N one_ne_zero
 --> N : HV (fun x => f x ^ 2) 1
 have c0:=c.continuous
 --> c0 : Continuous f
 have c2:Continuous fun x=>f x^2:=by fun_prop
 have sq2 {u:Cf→ℝ} (s:HasCompactSupport u):HasCompactSupport fun x=>u x^2:=s.comp_left (g:=fun y:ℝ=>y^2) (by simp)
 have E:HV _ (M.energy f):=⟨Integrable.add (integrable_finset_sum _ fun i _=>integrable_finset_sum _ fun k _=>((((c.continuous_fderiv (by simp)).clm_apply continuous_const).pow 2).integrable_of_hasCompactSupport (sq2 (s.fderiv_apply ℝ _))).div_const 2) (locV c2 (sq2 s)),(Eeq f).symm⟩
 --> E : HV ((fun a => ∑ i, ∑ i_1, ((fun x => (fderiv ℝ f x) (Pi.single i (ek i_1))) ^ 2) a / 2) + fun x => M.potential x * f x ^ 2) (M.energy f)
 have A:=locA c2 (sq2 s)
 --> A : ∀ (i : Fin 14) (p : Space), Integrable (fun x => 1 / ‖x i - p‖ * f x ^ 2) volume
 have ne (i a):∀ᵐ x:Cf,0<‖x i-RR a‖:=(Measure.ae_eval_ne (fun _:Fin 14=>(volume:Measure Space)) i (RR a)).mono fun _ h=>norm_sub_pos_iff.2 h
 have ms (t i a):AEStronglyMeasurable (fun x:Cf=>1/rho t a (x i)*f x^2):=Measurable.aestronglyMeasurable (by unfold rho;/-> t : ℝ;  i : Fin 14;  a : ℕ  ⊢ Measurable fun x => 1 / √(‖x i - RR a‖ ^ 2 + t ^ 2) * f x ^ 2 -/ fun_prop)
 have bd (t i a):∀ᵐ x:Cf,‖1/rho t a (x i)*f x^2‖≤1/‖x i-RR a‖*f x^2:=(ne i a).mono fun x h=>by
  --> t : ℝ;  i : Fin 14;  a : ℕ;  x : Cf;  h : 0 < ‖x i - RR a‖
  --> ⊢ ‖1 / rho t a (x i) * f x ^ 2‖ ≤ 1 / ‖x i - RR a‖ * f x ^ 2
  rw [norm_of_nonneg (by unfold rho;positivity)];gcongr;/-> ⊢ ‖x i - RR a‖ ≤ rho t a (x i) -/ exact rl _ _ _
 have T (i a):Tendsto (fun t=>∫x:Cf,1/rho t a (x i)*f x^2) (𝓝[>]0) (𝓝 (∫x:Cf,1/‖x i-RR a‖*f x^2)):=
  tendsto_integral_filter_of_dominated_convergence _ (.of_forall (ms · i a)) (.of_forall (bd · i a)) (A i _) ((ne i a).mono fun x h=>(tendsto_const_nhds.div ((Continuous.tendsto' (f:=fun t=>rho t a (x i)) (by unfold rho;fun_prop) 0 _ (by simp [rho])).mono_left nhdsWithin_le_nhds) h.ne').mul_const _)
 have L:=(tendsto_finset_sum univ fun i _=>tendsto_finset_sum (range 7) fun a _=>((T i a).const_sub (∫x:Cf,1/‖x i-RR a‖*f x^2)).const_mul (Z a)).const_add (M.energy f)
 --> L : Tendsto (fun x => M.energy f + ∑ c, ∑ c_1 ∈ range 7, Z c_1 * ((∫ (x : Cf), 1 / ‖x c - RR c_1‖ * f x ^ 2) - ∫ (x_1 : Cf), 1 / rho x c_1 (x_1 c) * f x_1 ^ 2)) (𝓝[>] 0) (𝓝 (M.energy f + ∑ c, ∑ c_1 ∈ range 7, Z c_1 * ((∫ (x : Cf), 1 / ‖x c - RR c_1‖ * f x ^ 2) - ∫ (x : Cf), 1 / ‖x c - RR c_1‖ * f x ^ 2)))
 simp only [sub_self,mul_zero,sum_const_zero,add_zero] at L
 --> L : Tendsto … (𝓝[>] 0) (𝓝 (M.energy f))
 refine ge_of_tendsto L ?_
 --> ⊢ ∀ᶠ (c : ℝ) in 𝓝[>] 0, 14 * lev + shift ≤ M.energy f + ∑ c_1, ∑ c_2 ∈ range 7, Z c_2 * ((∫ (x : Cf), 1 / ‖x c_1 - RR c_2‖ * f x ^ 2) - ∫ (x : Cf), 1 / rho c c_2 (x c_1) * f x ^ 2)
 filter_upwards [Ioc_mem_nhdsGT (show (0:ℝ)<1/1000 by norm_num)] with t ⟨p,u⟩
 --> t : ℝ;  p : 0 < t;  u : t ≤ 1 / 1000
 --> ⊢ 14 * lev + shift ≤ M.energy f + ∑ c, ∑ c_1 ∈ range 7, Z c_1 * ((∫ (x : Cf), 1 / ‖x c - RR c_1‖ * f x ^ 2) - ∫ (x : Cf), 1 / rho t c_1 (x c) * f x ^ 2)
 have fc (k):ContDiff ℝ 1 (FF t k):=ContDiff.sum fun a _=>flc p a k
 choose z z0 zl using fun i k=>ibp (u:=fun x=>FF t k (x i)) (c.of_le (by simp)) s (by fun_prop) i k
 --> z : Fin 14 → Fin 3 → Cf → ℝ;  z0 : ∀ (i : Fin 14) (k : Fin 3), HV (z i k) 0
 --> zl : ∀ (i : Fin 14) (k : Fin 3) (x : Cf), (dd (fun x => FF t k (x i)) i k x - FF t k (x i) ^ 2) / 2 * f x ^ 2 ≤ dd f i k x ^ 2 / 2 + z i k x
 have H:=(E.add (Has.sum univ fun i _=>Has.sum (range 7) fun a _=>(Has.sub ⟨A i (RR a),rfl⟩ ⟨(A i _).mono' (ms t i a) (bd t i a),rfl⟩).mul (Z a))).add (Has.sum univ fun i _=>Has.sum univ fun k _=>z0 i k)
 --> H : HV (fun x => ((fun a => ∑ i, ∑ i_1, ((fun x => (fderiv ℝ f x) (Pi.single i (ek i_1))) ^ 2) a / 2) + fun x => M.potential x * f x ^ 2) x + ∑ i, ∑ i_1 ∈ range 7, Z i_1 * (1 / ‖x i - RR i_1‖ * f x ^ 2 - 1 / rho t i_1 (x i) * f x ^ 2) + ∑ i, ∑ i_1, z i i_1 x) (M.energy f + ∑ i, ∑ i_1 ∈ range 7, Z i_1 * ((∫ (x : Cf), 1 / ‖x i - RR i_1‖ * f x ^ 2) - ∫ (x : Cf), 1 / rho t i_1 (x i) * f x ^ 2) + ∑ i, ∑ i, 0)
 have J:=N.mul (14*lev+shift)
 --> J : HV (fun x => (14 * lev + shift) * f x ^ 2) ((14 * lev + shift) * 1)
 have q:=integral_mono_ae J.1 H.1 (distinct.mono fun x h=>by
  --> x : Cf;  h : ∀ (i j : Fin 14), i ≠ j → x i ≠ x j
  --> ⊢ (fun x => (14 * lev + shift) * f x ^ 2) x ≤ (fun x => ((fun a => ∑ i, ∑ i_1, ((fun x => (fderiv ℝ f x) (Pi.single i (ek i_1))) ^ 2) a / 2) + fun x => M.potential x * f x ^ 2) x + ∑ i, ∑ i_1 ∈ range 7, Z i_1 * (1 / ‖x i - RR i_1‖ * f x ^ 2 - 1 / rho t i_1 (x i) * f x ^ 2) + ∑ i, ∑ i_1, z i i_1 x) x
  have a:=mul_le_mul_of_nonneg_right (add_le_add (ons F x h) (sum_le_sum (s:=univ) fun i _=>locE p F u (x i))) (sq_nonneg (f x))
  --> a : (shift + ∑ i, ∑ a ∈ range 7, pot a ‖x i - RR a‖ + ∑ i, (lev + ∑ a ∈ range 7, Z a * (1 / rho t a (x i)))) * f x ^ 2 ≤ ((∑ i, ∑ j, 1 / ‖x i - x j‖) / 2 + nr + ∑ i, (∑ a ∈ range 7, pot a ‖x i - RR a‖ + ∑ k, ((fderiv ℝ (FF t k) (x i)) (ek k) - FF t k (x i) ^ 2) / 2)) * f x ^ 2
  have b:=sum_le_sum (s:=univ) fun i _=>sum_le_sum (s:=univ) fun k _=>zl i k x
  --> b : ∑ i, ∑ i_1, (dd (fun x => FF t i_1 (x i)) i i_1 x - FF t i_1 (x i) ^ 2) / 2 * f x ^ 2 ≤ ∑ i, ∑ i_1, (dd f i i_1 x ^ 2 / 2 + z i i_1 x)
  simp only [Pi.add_apply,Pi.pow_apply,dd,dev ((fc _).differentiable one_ne_zero),Pi.single_eq_same,Veq,sum_add_distrib,mul_sub,sum_sub_distrib,←mul_assoc,←sum_mul,sum_const,card_univ,Fintype.card_fin,nsmul_eq_mul,Nat.cast_ofNat] at a b ⊢
  --> a : (… + (14 * lev + ∑ x_1, ∑ a ∈ range 7, Z a * (1 / rho t a (x x_1)))) * f x ^ 2 ≤ (… + (∑ i, ∑ a ∈ range 7, pot a ‖x i - RR a‖ + ∑ x_1, ∑ k, ((fderiv ℝ (FF t k) (x x_1)) (ek k) - FF t k (x x_1) ^ 2) / 2)) * f x ^ 2
  --> b : (∑ i, ∑ i_1, ((fderiv ℝ (FF t i_1) (x i)) (ek i_1) - FF t i_1 (x i) ^ 2) / 2) * f x ^ 2 ≤ ∑ x_1, ∑ x_2, (fderiv ℝ f x) (Pi.single x_1 (ek x_2)) ^ 2 / 2 + ∑ x_1, ∑ x_2, z x_1 x_2 x
  --> ⊢ (14 * lev + shift) * f x ^ 2 ≤ ∑ x_1, ∑ x_2, (fderiv ℝ f x) (Pi.single x_1 (ek x_2)) ^ 2 / 2 + ((∑ i, ∑ j, 1 / ‖x i - x j‖) / 2 - ∑ i, ∑ a ∈ range 7, Z a * (1 / ‖x i - RR a‖) + nr) * f x ^ 2 + ((∑ i, ∑ i_1 ∈ range 7, Z i_1 * (1 / ‖x i - RR i_1‖)) * f x ^ 2 - (∑ i, ∑ i_1 ∈ range 7, Z i_1 * (1 / rho t i_1 (x i))) * f x ^ 2) + ∑ i, ∑ i_1, z i i_1 x
  linarith)
 --> q : ∫ (x : Fin 14 → Space), (14 * lev + shift) * f x ^ 2 ≤ ∫ (x : Fin 14 → Space), ((fun a => ∑ i, ∑ i_1, ((fun x => (fderiv ℝ f x) (Pi.single i (ek i_1))) ^ 2) a / 2) + fun x => M.potential x * f x ^ 2) x + ∑ i, ∑ i_1 ∈ range 7, Z i_1 * (1 / ‖x i - RR i_1‖ * f x ^ 2 - 1 / rho t i_1 (x i) * f x ^ 2) + ∑ i, ∑ i_1, z i i_1 x
 rw [J.2,H.2] at q;/-> q : (14 * lev + shift) * 1 ≤ M.energy f + ∑ i, ∑ i_1 ∈ range 7, Z i_1 * ((∫ (x : Cf), 1 / ‖x i - RR i_1‖ * f x ^ 2) - ∫ (x : Cf), 1 / rho t i_1 (x i) * f x ^ 2) + ∑ i, ∑ i, 0 -/ simpa using q
theorem main : Facts → Claim (-86.4873) ∧ ¬Claim (-42.1632) := by
 intro F
 --> F : Facts
 have u:=F.2.2.1
 --> u : upper < -42.1632
 have l:=F.2.2.2.2.2.1
 --> l : -86.4873 ≤ 14 * lev + shift
 have b:14*lev+shift∈lowerBounds (M.energy '' {f|M.IsState f}):=by rintro _ ⟨f,h,rfl⟩;/-> f : (Fin 14 → Space) → ℝ;  h : f ∈ {f | M.IsState f}  ⊢ 14 * lev + shift ≤ M.energy f -/ exact low F h
 have e:∃f,M.IsState f:=by
  by_contra! h
  --> h : ∀ (f : (Fin 14 → Space) → ℝ), ¬M.IsState f  ⊢ False
  have:=upp F (L:=0) fun f s=>(h f s).elim
  --> this : 0 ≤ upper
  linarith
 have q:quantity≤upper:=upp F fun f h=>csInf_le ⟨_,b⟩ ⟨f,h,rfl⟩
 exact ⟨l.trans (le_csInf (Set.Nonempty.image _ e) b),(q.trans_lt u).not_ge⟩
```
